# BeLiH: spin gap: bounds proved in Lean

## Problem

I want rigorous lower and upper bounds on a spin gap, in hartree, of BeLiH in a planar arrangement. It is the lowest energy among states with total spin 0, minus the lowest among states with total spin 1. The Hamiltonian is the nonrelativistic Coulomb one, with fixed point nuclei, and the energy includes their repulsion. The Lean file below gives their positions in bohr.

## Result

The exact value is between -0.2208 and 0.2363.

## The claim in Lean 4

```lean
import Mathlib

open MeasureTheory

abbrev Space := EuclideanSpace ℝ (Fin 3)

/-- `N` quantum particles: their masses, their potential energy, and a condition on their wave function. -/
structure Particles (N : ℕ) where
  mass : Fin N → ℝ
  potential : (Fin N → Space) → ℝ
  Allowed : ((Fin N → Space) → ℝ) → Prop

def Particles.IsState {N : ℕ} (S : Particles N) (ψ : (Fin N → Space) → ℝ) : Prop :=
  ContDiff ℝ (⊤ : ℕ∞) ψ ∧ HasCompactSupport ψ ∧ S.Allowed ψ ∧ ∫ x, ψ x ^ 2 = 1

noncomputable def kinetic {N : ℕ} (mass : Fin N → ℝ) (ψ : (Fin N → Space) → ℝ)
    (x : Fin N → Space) : ℝ :=
  ∑ i, ∑ k, fderiv ℝ ψ x (Pi.single i (EuclideanSpace.single k 1)) ^ 2 / (2 * mass i)

noncomputable def Particles.energy {N : ℕ} (S : Particles N) (ψ : (Fin N → Space) → ℝ) : ℝ :=
  ∫ x, (kinetic S.mass ψ x + S.potential x * ψ x ^ 2)

noncomputable def Particles.groundEnergy {N : ℕ} (S : Particles N) : ℝ :=
  sInf (S.energy '' {ψ | S.IsState ψ})

/-- The Pauli principle for electrons, of which the first `up` have spin up and the rest spin down. -/
def Pauli {N : ℕ} (up : ℕ) (ψ : (Fin N → Space) → ℝ) : Prop :=
  ∀ i j : Fin N, i ≠ j → (i.val < up ↔ j.val < up) → ∀ x, ψ (x ∘ Equiv.swap i j) = -ψ x

/-- The Coulomb energy of electrons at `x`, among nuclei given as (charge, position). -/
noncomputable def coulomb {N : ℕ} (nuclei : List (ℝ × Space)) (x : Fin N → Space) : ℝ :=
  ∑ i, ((∑ j ∈ Finset.Iio i, 1 / ‖x i - x j‖) - (nuclei.map fun n => n.1 / ‖x i - n.2‖).sum)

/-- The Coulomb repulsion of the nuclei, with each pair counted once. -/
noncomputable def nuclearRepulsion : List (ℝ × Space) → ℝ
  | [] => 0
  | n :: rest => (rest.map fun m => n.1 * m.1 / ‖n.2 - m.2‖).sum + nuclearRepulsion rest

/-- `N` electrons, `up` of them with spin up, among fixed nuclei. -/
noncomputable def molecule (N up : ℕ) (nuclei : List (ℝ × Space)) : Particles N where
  mass _ := 1
  potential x := coulomb nuclei x + nuclearRepulsion nuclei
  Allowed := Pauli up

/-- The same particles, with a further condition on their wave function. -/
def Particles.restrict {N : ℕ} (S : Particles N) (P : ((Fin N → Space) → ℝ) → Prop) : Particles N :=
  { S with Allowed := fun ψ => S.Allowed ψ ∧ P ψ }

/-- The same particles, with `V` added to their potential energy. -/
def Particles.perturb {N : ℕ} (S : Particles N) (V : (Fin N → Space) → ℝ) : Particles N :=
  { S with potential := fun x => S.potential x + V x }

/-- The energy levels, by the min-max principle. They are counted from 0, with multiplicity. -/
noncomputable def Particles.level {N : ℕ} (S : Particles N) (k : ℕ) : ℝ :=
  sInf {E | ∃ ψ : Fin (k + 1) → (Fin N → Space) → ℝ, ∀ c : Fin (k + 1) → ℝ, ∑ a, c a ^ 2 = 1 →
    S.IsState (∑ a, c a • ψ a) ∧ S.energy (∑ a, c a • ψ a) ≤ E}

noncomputable def mean {N : ℕ} (f ψ : (Fin N → Space) → ℝ) : ℝ :=
  ∫ x, f x * ψ x ^ 2

/-- The value of `A` in the ground state, or its least value if there are several: the lower limit of
`A ψ` as the energy of `ψ` tends to the lowest. -/
noncomputable def Particles.groundValue {N : ℕ} (S : Particles N) (A : ((Fin N → Space) → ℝ) → ℝ) : ℝ :=
  sSup {a | ∃ ε > 0, ∀ ψ, S.IsState ψ → S.energy ψ ≤ S.groundEnergy + ε → a ≤ A ψ}

/-- Fock's condition that the spin can't be raised. With `Pauli up`, it makes the total spin exactly `up - N / 2`. -/
def PureSpin {N : ℕ} (up : ℕ) (ψ : (Fin N → Space) → ℝ) : Prop :=
  ∀ j : Fin N, up ≤ j.val → ∀ x, ψ x = ∑ i : Fin N with i.val < up, ψ (x ∘ Equiv.swap i j)

noncomputable def nuclei : List (ℝ × Space) :=
  [(4, !₂[0.284, 0.724, 0]), (3, !₂[-0.131, -1.622, 0]), (1, !₂[-0.741, 1.972, 0])]

noncomputable def reference : Particles 8 :=
  (molecule 8 5 nuclei).restrict fun ψ =>
    PureSpin 5 ψ

noncomputable def states : Particles 8 :=
  (molecule 8 4 nuclei).restrict fun ψ =>
    PureSpin 4 ψ

noncomputable def quantity : ℝ :=
  states.groundEnergy - reference.groundEnergy

def Claim (bound : ℝ) : Prop :=
  bound ≤ quantity
```

## Numerical facts

These assertions were checked in ball arithmetic. The proof assumes them, as the proposition `Facts` about exact real numbers, with their definitions in the namespace `Numerics`. A body of `...` stands for an array in the certificate.

```python
# Left out here: 87 repetitive lines, which define qm_gauss_derivative, qm_gauss_coefficient, qm_boys_down, qm_hermite_coulomb, qm_expansion, qm_product, qm_overlap, qm_slopes, qm_triple, qm_cell, qm_below_gaussian, qm_below_shell and more.

@table(4, 3)
def Xn(j: Nat, k: Nat) -> Real:
    return (real(0.284) if j == 0 else real(-0.131) if j == 1 else real(-0.741)) if k == 0 else (real(0.724) if j == 0 else real(-1.622) if j == 1 else real(1.972)) if k == 1 else real(0)
def Zn(j: Nat) -> Real:
    return real(4) if j == 0 else real(3) if j == 1 else real(1)
Enuc = sum(Zn(a) * Zn(b) / sqrt(sum((Xn(a, k) - Xn(b, k)) ** 2 for k in range(3))) for a in range(3) for b in range(a))
def nS_() -> Nat: ...
nS = nS_()
def nU_() -> Nat: ...
nU = nU_()
def sc(i: Nat) -> Nat: ...
def so(i: Nat) -> Nat: ...
def us(i: Nat) -> Nat: ...
def ul(i: Nat) -> Nat: ...
def bs(i: Nat) -> Nat: ...
def bl(i: Nat, j: Nat) -> Nat: ...
def hix(i: Nat, j: Nat, k: Nat) -> Nat: ...
def hd(i: Nat, j: Nat) -> Nat: ...
def sed(i: Nat) -> Real: ...
def kd(a: Nat, b: Nat) -> Real:
    return 1 if a == b else 0
@table(nS)
def se(s: Nat) -> Real:
    return max(sed(s), 0.001)
@table(nS, 3)
def sx(s: Nat, k: Nat) -> Real:
    return Xn(sc(s), k)
@table(nS, nS)
def sp(s: Nat, t: Nat) -> Real:
    return se(s) + se(t)
@table(nS, nS, 3)
def sP(s: Nat, t: Nat, k: Nat) -> Real:
    return (se(s) * sx(s, k) + se(t) * sx(t, k)) / (se(s) + se(t))
@table(nS, nS)
def eh(s: Nat, t: Nat) -> Real:
    return 1 / (2 * (se(s) + se(t)))
@table(nS, nS, 3)
def eu(s: Nat, t: Nat, k: Nat) -> Real:
    return se(t) * (sx(t, k) - sx(s, k)) / (se(s) + se(t))
@table(nS, nS, 7, 3, 7)
def Ez(s: Nat, t: Nat, j: Nat, k: Nat, n: Nat) -> Real:
    return qm_product(se(s), sx(s, k), 0, se(t), sx(t, k), j, n) if n <= j else 0
def Er(s: Nat, t: Nat, j: Nat, k: Nat, i: Nat, n: Nat) -> Real:
    return 0 if i + j < n else Ez(s, t, j, k, n) if i == 0 else (0 if n == 0 else eh(s, t) * Er(s, t, j, k, i - 1, n - 1)) + eu(s, t, k) * Er(s, t, j, k, i - 1, n) + (n + 1) * Er(s, t, j, k, i - 1, n + 1)
def Ec_d(s: Nat, i: Nat, t: Nat, j: Nat, k: Nat, n: Nat) -> Real:
    return Er(s, t, j, k, i, n)
@table(nU, nU, 3, 13)
def Ec_t(x: Nat, y: Nat, k: Nat, n: Nat) -> Real:
    return Ec_d(us(x), ul(x), us(y), ul(y), k, n)
def Ec(s: Nat, i: Nat, t: Nat, j: Nat, k: Nat, n: Nat) -> Real:
    x = so(s) + i
    y = so(t) + j
    return Ec_t(x, y, k, n) if us(x) == s and ul(x) == i and us(y) == t and ul(y) == j else Ec_d(s, i, t, j, k, n)

def nG_() -> Nat: ...
nG = nG_()
def nC_() -> Nat: ...
nC = nC_()
def nM_() -> Nat: ...
nM = nM_()
def nX_() -> Nat: ...
nX = nX_()
def nl(i: Nat, j: Nat) -> Nat: ...
def node(i: Nat, j: Nat, k: Nat) -> Nat: ...
def ugd(i: Nat, j: Nat) -> Real: ...
def ucd(i: Nat, j: Nat) -> Real: ...
def kind(i: Nat) -> Real: ...
def shf(i: Nat) -> Real: ...
def cvd(i: Nat) -> Real: ...
def rw(i: Nat, j: Nat, k: Nat) -> Real: ...
def mesh(i: Nat) -> Real: ...
def rm(i: Nat) -> Real: ...
def dlt_() -> Real: ...
dlt = dlt_()
def kap_() -> Real: ...
kap = kap_()
muW = 0.18
epsW = 0.001
wW = 1 / (2 * muW ** 2)
@table(3)
def cv(j: Nat) -> Real:
    return abs(cvd(j)) + 0.01
@table(3)
def nu(j: Nat) -> Real:
    return 1 / sqrt(wW + cv(j))
def un(j: Nat) -> Nat:
    return nG if j < 3 else 1
@table(4, nG)
def ug(j: Nat, g: Nat) -> Real:
    return abs(ugd(j, g)) if j < 3 else 0
@table(4, nG)
def uc(j: Nat, g: Nat) -> Real:
    return ucd(j, g) if j < 3 else 1
@table(5)
def kin(o: Nat) -> Real:
    return kind(o) if o < 3 else kind(0) + kind(1) + kind(2) if o == 3 else 0
@table(5, 4)
def wt(o: Nat, j: Nat) -> Real:
    return (shf(o) if j == 3 else kd(o, j)) if o < 3 else (shf(0) + shf(1) + shf(2) + dlt if j == 3 else 1) if o == 3 else kd(j, 3)
def nKK_() -> Nat: ...
nKK = nKK_()
def rcc(i: Nat) -> Real: ...
def rggd(i: Nat) -> Real: ...
@table(nKK + 1)
def rgg(g: Nat) -> Real:
    return abs(rggd(g))
def PU(j: Nat, r: Real, R: Real, k: Nat) -> Real:
    return qm_below_poles(kap, -Zn(j), 5, r, R, k) + qm_below_soft(Zn(j), nu(j), 5, r, R, k) + sum(qm_below_gaussian(-uc(j, g), ug(j, g), 5, r, R, k) for g in range(nG - 1))
assert 0 < kap and 0 < dlt and kin(3) + 12 * kap <= 0.5 and all(0 < kind(j) and ug(j, nG - 1) == 0 for j in range(3)) and 0 < nG
assert 0 < nM and mesh(0) == 0 and mesh(nM) == 0
assert all(uc(j, nG - 1) <= PU(j, mesh(i), mesh(i + 1), 0) + sum(min(0, PU(j, mesh(i), mesh(i + 1), k + 1)) for k in range(5)) for i in range(nM) for j in range(3))
def PR(r: Real, R: Real, k: Nat) -> Real:
    return sum(qm_below_gaussian(rcc(g + 1), rgg(g + 1), 2, r, R, k) for g in range(nKK))
def Rlow(r: Real, R: Real) -> Real:
    return rcc(0) + (PR(r, R, 0) + sum(min(0, PR(r, R, k + 1)) for k in range(2)))
def Vlow(r: Real, R: Real) -> Real:
    return epsW + (max(0, 1 / R + qm_below_soft(-1, muW, 0, r, R, 0)) if r < R else 0)
def vm(i: Nat) -> Real:
    return 0 if i == 0 else 0.002 * exp(i * 0.00002) if i <= nX else 0
assert rgg(0) == 0 and all(1 <= Rlow(vm(i), vm(i + 1)) * Vlow(vm(i), vm(i + 1)) for i in range(nX + 1))
@table(3, nC + 1)
def vl(j: Nat, i: Nat) -> Real:
    return shf(j) + sum(min(uc(j, g) * exp(-ug(j, g) * rm(i) ** 2), uc(j, g) * exp(-ug(j, g) * rm(i + 1) ** 2) if i < nC else 0) for g in range(nG))
def wa(j: Nat, l: Nat, i: Nat) -> Real:
    return rw(j, l, 2 * i)
def wb(j: Nat, l: Nat, i: Nat) -> Real:
    return rw(j, l, 2 * i + 1)
def wsl(j: Nat, l: Nat, i: Nat) -> Real:
    return (wb(j, l, i) - wa(j, l, i)) / (rm(i + 1) - rm(i))
assert rm(0) == 0 and all(rm(i) < rm(i + 1) for i in range(nC)) and all(0 <= vl(j, nC) and nl(j, 6) == 0 for j in range(3)) and all(wa(j, l, nC) == 0.5 for j in range(3) for l in range(7))
assert all(max(wa(j, l, i) ** 2 - wa(j, l, i), wb(j, l, i) ** 2 - wb(j, l, i)) <= l * (real(l) + 1) + min(rm(i) * wsl(j, l, i), rm(i + 1) * wsl(j, l, i)) + min(rm(i) ** 2 * (vl(j, i) / kind(j)), rm(i + 1) ** 2 * (vl(j, i) / kind(j))) and (wb(j, l, i) == wa(j, l, i + 1) or 0 < sum(1 if node(j, l, a) == i + 1 else 0 for a in range(nl(j, l)))) for i in range(nC) for j in range(3) for l in range(7))

def nD_() -> Nat: ...
nD = nD_()
def nV_() -> Nat: ...
nV = nV_()
def nW_() -> Nat: ...
nW = nW_()
def nF_() -> Nat: ...
nF = nF_()
def oN_() -> Nat: ...
oN = oN_()
def oO_() -> Nat: ...
oO = oO_()
def dt(i: Nat) -> Nat: ...
def da(i: Nat) -> Nat: ...
def bo(i: Nat) -> Nat: ...
def fo(i: Nat, j: Nat, k: Nat, l: Nat) -> Nat: ...
def fz(i: Nat, j: Nat) -> Nat: ...
def Zc(i: Nat, j: Nat) -> Real: ...
def Vc(i: Nat, j: Nat) -> Real: ...
def Lam(i: Nat, j: Nat) -> Real: ...
def AM(i: Nat, j: Nat) -> Real: ...
def Oc(i: Nat, j: Nat) -> Real: ...
@table(4, 4, nG, nG)
def pg(i: Nat, j: Nat, g: Nat, h: Nat) -> Real:
    return ug(i, g) + ug(j, h)
@table(4, 4, nG, nG, 3)
def pC(i: Nat, j: Nat, g: Nat, h: Nat, k: Nat) -> Real:
    return (ug(i, g) * Xn(i, k) + ug(j, h) * Xn(j, k)) / pg(i, j, g, h) if 0 < pg(i, j, g, h) else 0
@table(4, 4, nG, nG)
def pK(i: Nat, j: Nat, g: Nat, h: Nat) -> Real:
    return uc(i, g) * uc(j, h) * (exp(-(ug(i, g) * ug(j, h) / pg(i, j, g, h)) * sum((Xn(i, k) - Xn(j, k)) ** 2 for k in range(3))) if 0 < pg(i, j, g, h) else 1)
@table(20)
def rn(n: Nat) -> Real:
    return real(n)
def gdq(n: Nat, v: Real, x: Real, k: Real, u: Real) -> Real:
    return k * v * v * ((u + rn(6)) * u + rn(3)) if n == 4 else k * v * v * v * x * ((u + rn(10)) * u + rn(15)) if n == 5 else k * qm_gauss_derivative(n, -v / 2, x)
def gdf(n: Nat, v: Real, x: Real, k: Real) -> Real:
    return k if n == 0 else k * v * (x if n == 1 else v * x * x + rn(1) if n == 2 else v * x * (v * x * x + rn(3))) if n < 4 else gdq(n, v, x, k, v * x * x)
@table(nS, nS)
def sp2(s: Nat, t: Nat) -> Real:
    return -2 * sp(s, t)
half = 0.5
def Hfast(i: Nat, j: Nat, g: Nat, h: Nat, s: Nat, t: Nat, a: Nat, b: Nat, c: Nat) -> Real:
    r = rn(1) / (sp(s, t) + pg(i, j, g, h))
    v = sp2(s, t) * pg(i, j, g, h) * r
    x = sP(s, t, 0) - pC(i, j, g, h, 0)
    y = sP(s, t, 1) - pC(i, j, g, h, 1)
    return gdf(a, v, x, gdf(b, v, y, gdf(c, v, rn(0), pK(i, j, g, h) * r * sqrt(r) * exp(half * v * (x * x + y * y)))))
def Hterm(i: Nat, j: Nat, g: Nat, h: Nat, s: Nat, t: Nat, a: Nat, b: Nat, c: Nat) -> Real:
    r = 1 / (sp(s, t) + pg(i, j, g, h))
    w = sp(s, t) * pg(i, j, g, h) * r
    x = sP(s, t, 0) - pC(i, j, g, h, 0)
    y = sP(s, t, 1) - pC(i, j, g, h, 1)
    return pK(i, j, g, h) * (r * sqrt(r)) * qm_gauss_derivative(a, w, x) * qm_gauss_derivative(b, w, y) * qm_gauss_derivative(c, w, 0) * exp(-w * (x * x + y * y))
def Hm_d(i: Nat, j: Nat, s: Nat, t: Nat, a: Nat, b: Nat, c: Nat) -> Real:
    return 0 if c % 2 == 1 else sqrt(pi) ** 3 * (sum(2 * sum(Hfast(i, i, g, h, s, t, a, b, c) for h in range(g)) + Hfast(i, i, g, g, s, t, a, b, c) for g in range(un(i))) if i == j else sum(Hfast(i, j, g, h, s, t, a, b, c) for g in range(un(i)) for h in range(un(j))))
@table(nF)
def Hm_t(x: Nat) -> Real:
    return Hm_d(fz(0, x), fz(1, x), fz(2, x), fz(3, x), hd(fz(4, x), 0), hd(fz(4, x), 1), hd(fz(4, x), 2))
def Hm(i: Nat, j: Nat, s: Nat, t: Nat, a: Nat, b: Nat, c: Nat) -> Real:
    x = fo(i, j, s, t) + hix(a, b, c)
    return Hm_t(x) if fz(0, x) == i and fz(1, x) == j and fz(2, x) == s and fz(3, x) == t and hd(fz(4, x), 0) == a and hd(fz(4, x), 1) == b and hd(fz(4, x), 2) == c else Hm_d(i, j, s, t, a, b, c)
def El(i: Nat, j: Nat, s: Nat, l0: Nat, l1: Nat, l2: Nat, t: Nat, m0: Nat, m1: Nat, m2: Nat) -> Real:
    return 0 if (l2 + m2) % 2 == 1 else sum(Ec(s, l0, t, m0, 0, a) * sum(Ec(s, l1, t, m1, 1, b) * sum(Ec(s, l2, t, m2, 2, c) * Hm(max(i, j), min(i, j), max(s, t), min(s, t), a, b, c) for c in range(l2 + m2 + 1)) for b in range(l1 + m1 + 1)) for a in range(l0 + m0 + 1))
def tl(a: Nat, r: Nat, k: Nat) -> Nat:
    return bl(a, k) - 2 if r == 4 + k else bl(a, k) + 2 if r == 7 + k else bl(a, k)
@table(5, nW, 10)
def tc(o: Nat, a: Nat, r: Nat) -> Real:
    return wt(o, r) if r < 3 else wt(o, 3) + kin(o) * sum(2 * se(bs(a)) * (2 * real(bl(a, k)) + 1) for k in range(3)) if r == 3 else -kin(o) * (bl(a, r - 4) * (real(bl(a, r - 4)) - 1)) if r < 7 else -kin(o) * (4 * se(bs(a)) ** 2)
def Gq(o: Nat, a: Nat, p: Nat, b: Nat) -> Real:
    return sum(0 if tc(o, a, r) == 0 else tc(o, a, r) * sum(0 if tc(p, b, q) == 0 else tc(p, b, q) * El(min(r, 3), min(q, 3), bs(a), tl(a, r, 0), tl(a, r, 1), tl(a, r, 2), bs(b), tl(b, q, 0), tl(b, q, 1), tl(b, q, 2)) for q in range(10)) for r in range(10))
@table(nD, nD)
def Gt(d: Nat, e: Nat) -> Real:
    return Gq(dt(d), da(d), dt(e), da(e)) if e <= d else 0
@table(nD, nD)
def Gd(e: Nat, d: Nat) -> Real:
    return Gt(d, e) if e <= d else Gt(e, d)
@table(nD, nD)
def Gs(e: Nat, d: Nat) -> Real:
    return Gq(4, da(d), dt(e), da(e))
@table(nV, nD)
def Rs(p: Nat, d: Nat) -> Real:
    return Zc(p, d) - sum(Lam(p, r) * Vc(r, d) for r in range(nV))
@table(nV, nD)
def TZ(p: Nat, e: Nat) -> Real:
    return sum(0 if Zc(p, d) == 0 else Zc(p, d) * Gs(e, d) for d in range(nD))
@table(nV, nD)
def TR(p: Nat, e: Nat) -> Real:
    return sum(0 if Rs(p, d) == 0 else Rs(p, d) * Gd(e, d) for d in range(nD))
@table(3)
def bn(j: Nat) -> Nat:
    return sum((2 * l + 1) * nl(j, l) for l in range(6))
@table(nV - oO, nD)
def TW(p: Nat, e: Nat) -> Real:
    return sum(0 if Vc(oO + p, d) == 0 else Vc(oO + p, d) * Gs(e, d) for d in range(nD))
@table(nV, nV)
def Yv(q: Nat, r: Nat) -> Real:
    return kd(q, r) - sum(0 if Vc(r, d) == 0 else Vc(r, d) * TZ(q, d) for d in range(nD))
def Qy(p: Nat, q: Nat) -> Real:
    return sum(0 if Zc(q, d) == 0 else Zc(q, d) * TZ(p, d) for d in range(nD)) - sum(Yv(p, oO + (bo(j) + i)) * Yv(q, oO + (bo(j) + i)) for j in range(3) for i in range(bn(j))) + 2 * sum(Lam(p, r) * Yv(q, r) for r in range(nV)) - 1 / dlt * sum(0 if Rs(q, d) == 0 else Rs(q, d) * TR(p, d) for d in range(nD))
@table(oO, oN)
def TO(p: Nat, b: Nat) -> Real:
    return sum(Oc(p, a) * Gs(b, a) for a in range(oN))
assert oO <= nV and oN <= nD and all(dt(d) == 4 and da(d) == d for d in range(oN)) and all(Vc(p, d) == (Oc(p, d) if d < oN else 0) for p in range(oO) for d in range(nD))
assert all(Zc(p, d) == 0 or dt(d) == 3 for p in range(nV) for d in range(nD)) and all(oO + (bo(j) + i) < nV and all(Vc(oO + (bo(j) + i), d) == 0 or dt(d) == j for d in range(nD)) for j in range(3) for i in range(bn(j)))
assert all(psd(bn(j), lambda a, b: -sum(0 if Vc(oO + (bo(j) + b), d) == 0 else Vc(oO + (bo(j) + b), d) * TW(bo(j) + a, d) for d in range(nD)) - kd(a, b)) for j in range(3))
assert psd(oO, lambda p, q: kd(p, q) - sum(Oc(q, b) * TO(p, b) for b in range(oN)))
assert psd(nV, lambda p, q: Qy(p, q) - (AM(p, q) if p < oO and q < oO else 0))

def nN_() -> Nat: ...
nN = nN_()
def nO_() -> Nat: ...
nO = nO_()
def nP_() -> Nat: ...
nP = nP_()
def nK_() -> Nat: ...
nK = nK_()
def nQ_() -> Nat: ...
nQ = nQ_()
def nT_() -> Nat: ...
nT = nT_()
def nH_() -> Nat: ...
nH = nH_()
def px(i: Nat, j: Nat) -> Nat: ...
def pz(i: Nat, j: Nat) -> Nat: ...
def to(i: Nat) -> Nat: ...
def tx(i: Nat) -> Nat: ...
def ty(i: Nat) -> Nat: ...
def ho(i: Nat, j: Nat) -> Nat: ...
def hz(i: Nat, j: Nat) -> Nat: ...
def hq(i: Nat, j: Nat) -> Nat: ...
def rgd(i: Nat) -> Real: ...
def rc(i: Nat) -> Real: ...
def Cd(i: Nat, j: Nat) -> Real: ...
@table(nK)
def rg(g: Nat) -> Real:
    return abs(rgd(g))
def Hg_d(s: Nat, t: Nat, u: Nat, v: Nat, k: Nat, g: Nat, n: Nat) -> Real:
    p = sp(s, t)
    q = sp(u, v)
    m = p * q / (p + q)
    w = m * rg(g) / (m + rg(g))
    d = sP(s, t, k) - sP(u, v, k)
    return sqrt(pi / (p + q)) * sqrt(pi / (m + rg(g))) * (qm_gauss_derivative(n, w, d) * exp(-w * d ** 2))
@table(nH, 3, nK, 13)
def Hg_t(x: Nat, k: Nat, g: Nat, n: Nat) -> Real:
    return Hg_d(hz(x, 0), hz(x, 1), hz(x, 2), hz(x, 3), k, g, n)
def Hg(s: Nat, t: Nat, u: Nat, v: Nat, k: Nat, g: Nat, n: Nat) -> Real:
    x = hq(ho(s, t), ho(u, v))
    return Hg_t(x, k, g, n) if hz(x, 0) == s and hz(x, 1) == t and hz(x, 2) == u and hz(x, 3) == v else Hg_d(s, t, u, v, k, g, n)
@table(40)
def sg(n: Nat) -> Real:
    return (-1) ** n
def L1(s: Nat, i: Nat, t: Nat, j: Nat, u: Nat, l: Nat, v: Nat, m: Nat, k: Nat, g: Nat) -> Real:
    return sum(Ec(s, i, t, j, k, a) * sum(Ec(u, l, v, m, k, b) * (Hg(s, t, u, v, k, g, a + b) if b % 2 == 0 else -Hg(s, t, u, v, k, g, a + b)) for b in range(l + m + 1)) for a in range(i + j + 1))
@table(3, nT, nK)
def Lt(k: Nat, i: Nat, g: Nat) -> Real:
    return (rc(g) if k == 0 else 1) * L1(pz(tx(i), 0), pz(tx(i), 1), pz(tx(i), 2), pz(tx(i), 3), pz(ty(i), 0), pz(ty(i), 1), pz(ty(i), 2), pz(ty(i), 3), k, g)
def Li(a: Nat, b: Nat, c: Nat, d: Nat, k: Nat) -> Nat:
    return to(px(so(bs(a)) + bl(a, k), so(bs(b)) + bl(b, k))) + px(so(bs(c)) + bl(c, k), so(bs(d)) + bl(d, k))
def Lk(x: Nat, a: Nat, b: Nat, k: Nat) -> Nat:
    return 1 if pz(x, 0) == bs(a) and pz(x, 1) == bl(a, k) and pz(x, 2) == bs(b) and pz(x, 3) == bl(b, k) else 0
def Ls(a: Nat, b: Nat, c: Nat, d: Nat) -> Real:
    return sum(rc(g) * prod(L1(bs(a), bl(a, k), bs(b), bl(b, k), bs(c), bl(c, k), bs(d), bl(d, k), k, g) for k in range(3)) for g in range(nK))
def Lf(a: Nat, b: Nat, c: Nat, d: Nat) -> Real:
    x = Li(a, b, c, d, 0)
    y = Li(a, b, c, d, 1)
    z = Li(a, b, c, d, 2)
    return sum(Lt(0, x, g) * Lt(1, y, g) * Lt(2, z, g) for g in range(nK)) if Lk(tx(x), a, b, 0) == 1 and Lk(ty(x), c, d, 0) == 1 and Lk(tx(y), a, b, 1) == 1 and Lk(ty(y), c, d, 1) == 1 and Lk(tx(z), a, b, 2) == 1 and Lk(ty(z), c, d, 2) == 1 else Ls(a, b, c, d)
def Lg(a: Nat, b: Nat, c: Nat, d: Nat) -> Real:
    return Lf(a, b, c, d) if ho(bs(c), bs(d)) <= ho(bs(a), bs(b)) else Lf(c, d, a, b)
def Lh(a: Nat, b: Nat, c: Nat, d: Nat) -> Real:
    return Lg(a, b, c, d) if bs(d) <= bs(c) else Lg(a, b, d, c)
def Red(a: Nat, b: Nat, c: Nat, d: Nat) -> Real:
    return Lh(a, b, c, d) if bs(b) <= bs(a) else Lh(b, a, c, d)
def RAn_() -> Nat: ...
RAn = RAn_()
def RAx(i: Nat, j: Nat) -> Nat: ...
def RAa(i: Nat) -> Nat: ...
def RAb(i: Nat) -> Nat: ...
def RAc(i: Nat) -> Nat: ...
def RBn_() -> Nat: ...
RBn = RBn_()
def RBx(i: Nat, j: Nat) -> Nat: ...
def RBa(i: Nat) -> Nat: ...
def RBb(i: Nat) -> Nat: ...
def RBc(i: Nat) -> Nat: ...
def REn_() -> Nat: ...
REn = REn_()
def REx(i: Nat, j: Nat) -> Nat: ...
def REa(i: Nat) -> Nat: ...
def REb(i: Nat) -> Nat: ...
def Rrn_() -> Nat: ...
Rrn = Rrn_()
def Rry(i: Nat, j: Nat) -> Nat: ...
def Rra(i: Nat, j: Nat) -> Nat: ...
def Rrb(i: Nat, j: Nat) -> Nat: ...
def Rsn_() -> Nat: ...
Rsn = Rsn_()
def Rsy(i: Nat, j: Nat) -> Nat: ...
def Rsa(i: Nat, j: Nat) -> Nat: ...
def Rsb(i: Nat, j: Nat) -> Nat: ...
def Rl0(i: Nat) -> Nat: ...
def Rl1(i: Nat) -> Nat: ...
def Re0_() -> Nat: ...
Re0 = Re0_()
def Rw0_() -> Nat: ...
Rw0 = Rw0_()
def Rw1_() -> Nat: ...
Rw1 = Rw1_()
@table(nO)
def Rlo(p: Nat) -> Nat:
    return min(Rl0(p), nN)
@table(nO)
def Rln(p: Nat) -> Nat:
    return min(Rl1(p), nN - Rlo(p))
@table(nO, nN)
def RC(p: Nat, a: Nat) -> Real:
    return Cd(p, a) if Rlo(p) <= a and a < Rlo(p) + Rln(p) else 0
def Rds(x: Nat, y: Nat) -> Nat:
    return y - x if x <= y else y + (Re0 if x < Re0 else REn - Re0) - x
def ReA_d(x: Nat, y: Nat) -> Real:
    return Red(REa(x), REb(x), REa(y), REb(y))
@table(Re0, Rw0)
def ReA_t(i: Nat, j: Nat) -> Real:
    return ReA_d(i, (i + j if i + j < Re0 else i + j - Re0))
def ReA(x: Nat, y: Nat) -> Real:
    i = x
    j = y - x if x <= y else y + Re0 - x
    return ReA_t(i, j) if i == x and (i + j if i + j < Re0 else i + j - Re0) == y else ReA_d(x, y)
def ReB_d(x: Nat, y: Nat) -> Real:
    return Red(REa(x), REb(x), REa(y), REb(y))
@table(REn - Re0, Rw1)
def ReB_t(i: Nat, j: Nat) -> Real:
    return ReB_d(Re0 + i, (Re0 + i + j if Re0 + i + j < REn else Re0 + i + j - (REn - Re0)))
def ReB(x: Nat, y: Nat) -> Real:
    i = x - Re0
    j = y - x if x <= y else y + (REn - Re0) - x
    return ReB_t(i, j) if Re0 + i == x and (Re0 + i + j if Re0 + i + j < REn else Re0 + i + j - (REn - Re0)) == y else ReB_d(x, y)
def Ree_d(x: Nat, y: Nat) -> Real:
    return Red(REa(x), REb(x), REa(y), REb(y))
def Ree(x: Nat, y: Nat) -> Real:
    return ReA(x, y) if x < Re0 else ReB(x, y)
@table(nN, nN)
def REy(a: Nat, b: Nat) -> Nat:
    return REx(a, b) if REa(REx(a, b)) == max(a, b) and REb(REx(a, b)) == min(a, b) else REn
def Rer(a: Nat, b: Nat, c: Nat, d: Nat) -> Real:
    u = REy(a, b)
    v = REy(c, d)
    x = min(u, v)
    y = max(u, v)
    j = y - x
    return ((ReA_t(x, j) if j < Rw0 else ReA_t(y, Re0 - j)) if y < Re0 else (ReB_t(x - Re0, j) if j < Rw1 else ReB_t(y - Re0, REn - Re0 - j))) if y < REn and (y < Re0 or Re0 <= x) else Red(a, b, c, d)
def Rhf1_d(a: Nat, b: Nat, c: Nat, p: Nat) -> Real:
    return sum(RC(p, Rlo(p) + d) * Rer(a, b, c, Rlo(p) + d) for d in range(Rln(p)))
@table(RAn, Rrn)
def Rhf1_t(x: Nat, y: Nat) -> Real:
    return Rhf1_d(RAa(x), RAb(x), Rra(RAc(x), y), Rrb(RAc(x), y))
def Rhf1(a: Nat, b: Nat, c: Nat, p: Nat) -> Real:
    x = RAx(a, b)
    y = Rry(c, p)
    return Rhf1_t(x, y) if RAa(x) == a and RAb(x) == b and Rra(RAc(x), y) == c and Rrb(RAc(x), y) == p else Rhf1_d(a, b, c, p)
def Rhf2_d(a: Nat, b: Nat, p: Nat, q: Nat) -> Real:
    return sum(RC(q, Rlo(q) + c) * Rhf1(a, b, Rlo(q) + c, p) for c in range(Rln(q)))
@table(RAn, Rsn)
def Rhf2_t(x: Nat, y: Nat) -> Real:
    return Rhf2_d(RAa(x), RAb(x), Rsa(RAc(x), y), Rsb(RAc(x), y))
def Rhf2(a: Nat, b: Nat, p: Nat, q: Nat) -> Real:
    x = RAx(a, b)
    y = Rsy(p, q)
    return Rhf2_t(x, y) if RAa(x) == a and RAb(x) == b and Rsa(RAc(x), y) == p and Rsb(RAc(x), y) == q else Rhf2_d(a, b, p, q)
def Rhf(p: Nat, q: Nat, a: Nat, b: Nat) -> Real:
    return Rhf2(max(a, b), min(a, b), max(p, q), min(p, q))
def Rmo1_d(a: Nat, b: Nat, c: Nat, p: Nat) -> Real:
    return sum(RC(p, Rlo(p) + d) * Rhf(a, b, c, Rlo(p) + d) for d in range(Rln(p)))
@table(RBn, Rrn)
def Rmo1_t(x: Nat, y: Nat) -> Real:
    return Rmo1_d(RBa(x), RBb(x), Rra(RBc(x), y), Rrb(RBc(x), y))
def Rmo1(a: Nat, b: Nat, c: Nat, p: Nat) -> Real:
    x = RBx(a, b)
    y = Rry(c, p)
    return Rmo1_t(x, y) if RBa(x) == a and RBb(x) == b and Rra(RBc(x), y) == c and Rrb(RBc(x), y) == p else Rmo1_d(a, b, c, p)
def Rmo2_d(a: Nat, b: Nat, p: Nat, q: Nat) -> Real:
    return sum(RC(q, Rlo(q) + c) * Rmo1(a, b, Rlo(q) + c, p) for c in range(Rln(q)))
@table(RBn, Rsn)
def Rmo2_t(x: Nat, y: Nat) -> Real:
    return Rmo2_d(RBa(x), RBb(x), Rsa(RBc(x), y), Rsb(RBc(x), y))
def Rmo2(a: Nat, b: Nat, p: Nat, q: Nat) -> Real:
    x = RBx(a, b)
    y = Rsy(p, q)
    return Rmo2_t(x, y) if RBa(x) == a and RBb(x) == b and Rsa(RBc(x), y) == p and Rsb(RBc(x), y) == q else Rmo2_d(a, b, p, q)
def Rmo(p: Nat, q: Nat, a: Nat, b: Nat) -> Real:
    return Rmo2(max(a, b), min(a, b), max(p, q), min(p, q))

def sP__() -> Nat: ...
sP_ = sP__()
def xM_() -> Nat: ...
xM = xM_()
def xo(i: Nat) -> Nat: ...
def xn(i: Nat) -> Nat: ...
def ux(i: Nat, j: Nat, k: Nat) -> Nat: ...
def Xd(i: Nat, j: Nat, k: Nat) -> Real: ...
def uw(i: Nat, j: Nat, k: Nat) -> Real: ...
def XC(i: Nat, j: Nat) -> Real: ...
def XH(i: Nat, j: Nat) -> Real: ...
def mm(i: Nat, j: Nat) -> Real: ...
nA = sP_
def Xg(b: Nat, i: Nat, j: Nat) -> Real:
    return sum(Xd(b, i, k) * Xd(b, j, k) for k in range(xo(b))) / 2 ** 46 + (1 / 2 ** 46 if i == j else 0)
@table(2, xM, xM + 1)
def Xt(c: Nat, i: Nat, j: Nat) -> Real:
    return (Xg(4 + c, i, j) if i < xn(4 + c) else 0) if j <= i else (Xg(6 + c, i, j - 1) if j <= xn(6 + c) else 0)
def Xb(b: Nat, i: Nat, j: Nat) -> Real:
    return Xg(b, i, j) if b < 4 else Xt(b - 4, max(i, j), min(i, j)) if b < 6 else Xt(b - 6, min(i, j), max(i, j) + 1)
def XX(o: Nat, m: Nat, p: Nat, q: Nat, r: Nat, s: Nat) -> Real:
    return sum(0 if uw(o + b, p, q) == 0 or uw(o + b, r, s) == 0 else uw(o + b, p, q) * Xb(o + b, ux(o + b, p, q), ux(o + b, r, s)) * uw(o + b, r, s) for b in range(m))
def XQ(p: Nat, q: Nat, r: Nat, s: Nat) -> Real:
    return XX(0, 4, p, q, r, s)
def XT(p: Nat, q: Nat, r: Nat, s: Nat) -> Real:
    return XX(4, 2, p, q, r, s)
def XS(p: Nat, q: Nat, r: Nat, s: Nat) -> Real:
    return XX(6, 2, p, q, r, s)
def Zf(p: Nat, q: Nat, r: Nat, s: Nat) -> Real:
    return XQ(p, q, r, s) - 2 * XT(p, s, r, q) - XT(p, r, s, q) + XS(p, r, s, q) + (XH(p, r) - XC(p, r) if q == s else 0)
@table(nA, nA)
def Z1(p: Nat, q: Nat) -> Real:
    return sum(-2 * XQ(k, p, k, q) - 2 * XQ(p, k, q, k) + XQ(k, p, q, k) + XQ(p, k, k, q) + 3 * XT(p, k, q, k) + XS(p, k, q, k) for k in range(nA)) + sum((XS(p, q, r, s) + XS(r, s, p, q)) * mm(r, s) for r in range(nA) for s in range(nA)) + 7 * (XC(p, q) - XH(p, q)) - (2 * sum(XH(k, k) for k in range(nA)) if p == q else 0)
Z0 = sum(4 * XQ(p, q, p, q) - 2 * XQ(p, q, q, p) for p in range(nA) for q in range(nA)) + sum(XS(p, q, r, s) * (mm(p, q) * mm(r, s)) for p in range(nA) for q in range(nA) for r in range(nA) for s in range(nA)) + 16 * sum(XH(k, k) for k in range(nA))
assert all(all(psd(xn(2 * b + c), lambda i, j: Xb(2 * b + c, i, j)) for c in range(2)) for b in range(4)) and all(ux(b, p, q) < xn(b) for b in range(8) for p in range(nA) for q in range(nA))
assert psd(nA, lambda p, q: XC(p, q)) and psd(nA, lambda p, q: XH(p, q))

def nI_() -> Nat: ...
nI = nI_()
def nY_() -> Nat: ...
nY = nY_()
def mX_() -> Nat: ...
mX = mX_()
def mK(i: Nat) -> Nat: ...
def kb(i: Nat) -> Nat: ...
def ep(i: Nat, j: Nat) -> Nat: ...
def eq(i: Nat, j: Nat) -> Nat: ...
def ex(i: Nat, j: Nat, k: Nat) -> Nat: ...
def op(i: Nat) -> Nat: ...
def gl(i: Nat, j: Nat) -> Nat: ...
def gn(i: Nat, j: Nat) -> Nat: ...
def fO(i: Nat) -> Nat: ...
def xi(i: Nat, j: Nat) -> Real: ...
def etd(i: Nat, j: Nat, k: Nat) -> Real: ...
def ets(i: Nat) -> Real: ...
def xd(i: Nat, j: Nat) -> Real: ...
def Ud(i: Nat, j: Nat) -> Real: ...
def eo(i: Nat, j: Nat, k: Nat) -> Real: ...
def Fd(i: Nat) -> Real: ...
def Fs(i: Nat, j: Nat) -> Real: ...
@table(4)
def sz(k: Nat) -> Real:
    return 1 if k % 2 == 0 else -1
@table(nI, nY, nO)
def et(I: Nat, x: Nat, p: Nat) -> Real:
    return etd(I, x, p) * ets(I)
@table(nI, nO, nO)
def tm(I: Nat, p: Nat, q: Nat) -> Real:
    return sum(xi(x, p) * et(I, x, q) for x in range(nY))
@table(nI, nO, nN)
def t1(I: Nat, p: Nat, b: Nat) -> Real:
    return sum(tm(I, p, q) * RC(q, b) for q in range(nO))
@table(nI, nN, nN)
def t2(I: Nat, a: Nat, b: Nat) -> Real:
    return sum(RC(p, a) * t1(I, p, b) for p in range(nO))
@table(nI, nN, nN)
def gw(I: Nat, a: Nat, b: Nat) -> Real:
    return t2(I, a, b) + sz(kb(I)) * t2(I, b, a) if b < a else t2(I, a, a) if b == a else 0
@table(nN, nN, nI)
def Jt(a: Nat, b: Nat, I: Nat) -> Real:
    return sum(gw(I, c, gl(I, c) + d) * (Rer(a, c, b, gl(I, c) + d) + Rer(a, gl(I, c) + d, b, c) if kb(I) % 2 == 0 else Rer(a, c, b, gl(I, c) + d) - Rer(a, gl(I, c) + d, b, c)) for c in range(nN) for d in range(gn(I, c))) if b <= a and (bl(a, 2) + bl(b, 2)) % 2 == kb(I) // 2 else 0
@table(nI, nN, nN)
def Jf(I: Nat, a: Nat, b: Nat) -> Real:
    return Jt(a, b, I) if b <= a else sz(kb(I)) * Jt(b, a, I)
@table(nI, nN, nP)
def J1(I: Nat, a: Nat, q: Nat) -> Real:
    return sum(RC(q, b) * Jf(I, a, b) for b in range(nN))
@table(nI, nP, nP)
def J2(I: Nat, p: Nat, q: Nat) -> Real:
    return sum(RC(p, a) * J1(I, a, q) for a in range(nN))
@table(4, mX, nI)
def Reg(k: Nat, l: Nat, I: Nat) -> Real:
    return J2(I, ep(k, l), eq(k, l)) + sz(k) * J2(I, eq(k, l), ep(k, l))
@table(nI, nI)
def Rgg(I: Nat, J: Nat) -> Real:
    return sum(gw(I, a, b) * (Jf(J, a, b) + sz(kb(I)) * Jf(J, b, a)) for a in range(nN) for b in range(nN))
@table(4, mX, mX)
def Rpp(k: Nat, i: Nat, j: Nat) -> Real:
    return 2 * (Rmo(ep(k, i), ep(k, j), eq(k, i), eq(k, j)) + sz(k) * Rmo(ep(k, i), eq(k, j), eq(k, i), ep(k, j)))
def xk(k: Nat, I: Nat, i: Nat) -> Real:
    return xd(I, i) if kb(I) == k else 0
@table(4, mX, mX)
def Ff(k: Nat, i: Nat, l: Nat) -> Real:
    return Fd(fO(k) + max(i, l) * (max(i, l) + 1) // 2 + min(i, l)) * Fs(k, i) * Fs(k, l) + sum(xd(I, i) * Ud(I, l) if kb(I) == k else 0 for I in range(nI)) if i < mK(k) and l < mK(k) else 0
@table(4, mX, mX)
def Fe(k: Nat, i: Nat, l: Nat) -> Real:
    return sum(Ff(k, i, j) * Rpp(k, l, j) for j in range(mK(k))) + sum(xk(k, I, i) * Reg(k, l, I) for I in range(nI)) if i < mK(k) and l < mK(k) else 0
@table(4, mX, nI)
def Fg(k: Nat, i: Nat, J: Nat) -> Real:
    return sum(Ff(k, i, j) * Reg(k, j, J) for j in range(mK(k))) + sum(xk(k, I, i) * Rgg(I, J) for I in range(nI))
def Fv(k: Nat, i: Nat, j: Nat) -> Real:
    return sum(Ff(k, j, l) * Fe(k, i, l) for l in range(mK(k))) + sum(xk(k, I, j) * Fg(k, i, I) for I in range(nI))
@table(nI, nI)
def cc(I: Nat, J: Nat) -> Real:
    return sum(et(I, x, p) * et(J, x, p) for x in range(nY) for p in range(nO))
@table(4, nI, mX)
def cx(k: Nat, I: Nat, j: Nat) -> Real:
    return sum(cc(I, J) * xk(k, J, j) for J in range(nI))
@table(4, mX, mX)
def ZZ(k: Nat, i: Nat, j: Nat) -> Real:
    p = ep(k, i)
    q = eq(k, i)
    r = ep(k, j)
    s = eq(k, j)
    return (Zf(p, q, r, s) + Zf(q, p, s, r) + sz(k) * (Zf(p, q, s, r) + Zf(q, p, r, s))) / (2 * (2 if p == q else 1) * (2 if r == s else 1)) if i < mK(k) and j < mK(k) else 0
def Hk(k: Nat, i: Nat, p: Nat, q: Nat) -> Real:
    return eo(k, p, q) if ex(k, p, q) == i else 0
@table(nI, nO, nO)
def chi(I: Nat, p: Nat, q: Nat) -> Real:
    return xd(I, ex(kb(I), p, q)) * eo(kb(I), p, q) if p < nP and q < nP else 0
def Pn(p: Nat, q: Nat) -> Real:
    return sum(xi(x, p) * xi(x, q) for x in range(nY)) + 42 * sum(et(I, x, p) * et(I, x, q) for x in range(nY) for I in range(nI))
assert nP <= nO and all(RC(p, a) == 0 or bl(a, 2) % 2 == op(p) % 2 for p in range(nO) for a in range(nN))
assert all(kb(I) < 4 and all(gl(I, a) + gn(I, a) <= nN and all(gw(I, a, b) == 0 or (gl(I, a) <= b and b < gl(I, a) + gn(I, a) and (bl(a, 2) + bl(b, 2)) % 2 == kb(I) // 2) for b in range(nN)) for a in range(nN)) for I in range(nI))
assert all(ep(k, i) < nP and eq(k, i) < nP and (op(ep(k, i)) + op(eq(k, i))) % 2 == k // 2 and all(Hk(k, i, p, q) == (1 if p == ep(k, i) and q == eq(k, i) else 0) + (sz(k) if p == eq(k, i) and q == ep(k, i) else 0) for p in range(nP) for q in range(nP)) for k in range(4) for i in range(mK(k)))
assert all(ex(k, p, q) < mK(k) for k in range(4) for p in range(nP) for q in range(nP))
assert all(kb(I) == kb(J) or kb(I) % 2 != kb(J) % 2 or cc(I, J) == 0 for I in range(nI) for J in range(nI))
assert all(Zf(p, q, r, s) + Zf(q, p, s, r) == sum(eo(k, p, q) * ZZ(k, ex(k, p, q), ex(k, r, s)) * eo(k, r, s) for k in range(4)) for p in range(nP) for q in range(nP) for r in range(nP) for s in range(nP))
assert psd(nI, lambda I, J: kd(I, J) - sum(chi(I, p, q) * chi(J, p, q) for p in range(nO) for q in range(nO)))
assert all(psd(mK(k), lambda i, j: 2 * Ff(k, i, j) - (2 * Fv(k, i, j) if j < i else Fv(k, i, i) if j == i else 0) - 2 * sum(xk(k, I, i) * cx(k, I, j) for I in range(nI)) - ZZ(k, i, j)) for k in range(4))

assert nA == nP and oN == nN and oO == nO and nKK + 1 == nK and all(rcc(g) == rc(g) and rgg(g) == rg(g) for g in range(nK)) and all(Oc(p, a) == RC(p, a) for p in range(nO) for a in range(nN))
assert psd(nO, lambda p, q: AM(p, q) - Pn(p, q) - (Z1(p, q) if p < nP and q < nP else 0))
Eref = sum(Zn(a) * (2 * (1 / sqrt(cv(a) + cv(b))) / sqrt(pi) * boys(0, (1 / sqrt(cv(a) + cv(b))) ** 2 * sum((Xn(a, k) - Xn(b, k)) ** 2 for k in range(3)))) * Zn(b) for a in range(3) for b in range(3))
Elow = Enuc - Eref / 2 - 8 * (1 / sqrt(2 * pi * wW)) - 28 * epsW - 8 * wt(3, 3) - Z0

def uN_() -> Nat: ...
uN = uN_()
def uM_() -> Nat: ...
uM = uM_()
def uo_() -> Nat: ...
uo = uo_()
def nZ_() -> Nat: ...
nZ = nZ_()
def zo(i: Nat, j: Nat) -> Nat: ...
def zq(i: Nat, j: Nat) -> Nat: ...
def zz(i: Nat, j: Nat) -> Nat: ...
def nd(i: Nat) -> Nat: ...
def ndX_() -> Nat: ...
ndX = ndX_()
def oc(i: Nat, j: Nat, k: Nat) -> Nat: ...
def UC0(i: Nat, j: Nat) -> Real: ...
def cf(i: Nat, j: Nat) -> Real: ...
def Us(a: Nat) -> Nat:
    return bs(uo + a)
def Ul(a: Nat, k: Nat) -> Nat:
    return bl(uo + a, k)
def Hc_d(s: Nat, t: Nat, u: Nat, v: Nat, a: Nat, b: Nat, c: Nat) -> Real:
    p = sp(s, t)
    q = sp(u, v)
    return 2 * pi ** 2 * sqrt(pi / (p + q)) / (p * q) * qm_hermite_coulomb(p * q / (p + q), a, b, c, sP(s, t, 0) - sP(u, v, 0), sP(s, t, 1) - sP(u, v, 1), sP(s, t, 2) - sP(u, v, 2))
@table(nZ)
def Hc_t(x: Nat) -> Real:
    return Hc_d(zz(0, x), zz(1, x), zz(2, x), zz(3, x), hd(zz(4, x), 0), hd(zz(4, x), 1), hd(zz(4, x), 2))
def Hc(s: Nat, t: Nat, u: Nat, v: Nat, a: Nat, b: Nat, c: Nat) -> Real:
    x = zq(zo(s, t), zo(u, v)) + hix(a, b, c)
    return Hc_t(x) if zz(0, x) == s and zz(1, x) == t and zz(2, x) == u and zz(3, x) == v and hd(zz(4, x), 0) == a and hd(zz(4, x), 1) == b and hd(zz(4, x), 2) == c else Hc_d(s, t, u, v, a, b, c)
@table(40)
def sgu(n: Nat) -> Real:
    return (-1) ** n
def Uf(a: Nat, b: Nat, c: Nat, d: Nat) -> Real:
    return sum(Ec(Us(a), Ul(a, 0), Us(b), Ul(b, 0), 0, i0) * sum(Ec(Us(a), Ul(a, 1), Us(b), Ul(b, 1), 1, i1) * sum(Ec(Us(a), Ul(a, 2), Us(b), Ul(b, 2), 2, i2) * sum(Ec(Us(c), Ul(c, 0), Us(d), Ul(d, 0), 0, j0) * sum(Ec(Us(c), Ul(c, 1), Us(d), Ul(d, 1), 1, j1) * sum(Ec(Us(c), Ul(c, 2), Us(d), Ul(d, 2), 2, j2) * (sgu(j0 + j1 + j2) * Hc(Us(a), Us(b), Us(c), Us(d), i0 + j0, i1 + j1, i2 + j2)) for j2 in range(Ul(c, 2) + Ul(d, 2) + 1)) for j1 in range(Ul(c, 1) + Ul(d, 1) + 1)) for j0 in range(Ul(c, 0) + Ul(d, 0) + 1)) for i2 in range(Ul(a, 2) + Ul(b, 2) + 1)) for i1 in range(Ul(a, 1) + Ul(b, 1) + 1)) for i0 in range(Ul(a, 0) + Ul(b, 0) + 1))
def Ug(a: Nat, b: Nat, c: Nat, d: Nat) -> Real:
    return Uf(a, b, c, d) if zo(Us(c), Us(d)) <= zo(Us(a), Us(b)) else Uf(c, d, a, b)
def Uh(a: Nat, b: Nat, c: Nat, d: Nat) -> Real:
    return Ug(a, b, c, d) if Us(d) <= Us(c) else Ug(a, b, d, c)
def Ued(a: Nat, b: Nat, c: Nat, d: Nat) -> Real:
    return Uh(a, b, c, d) if Us(b) <= Us(a) else Uh(b, a, c, d)
@table(uN, uN)
def US(a: Nat, b: Nat) -> Real:
    return prod(qm_overlap(se(Us(a)), sx(Us(a), j), Ul(a, j), se(Us(b)), sx(Us(b), j), Ul(b, j)) for j in range(3))
@table(uN, uN)
def UH(a: Nat, b: Nat) -> Real:
    return sum(prod(qm_slopes(se(Us(a)), sx(Us(a), j), Ul(a, j), se(Us(b)), sx(Us(b), j), Ul(b, j)) if j == k else qm_overlap(se(Us(a)), sx(Us(a), j), Ul(a, j), se(Us(b)), sx(Us(b), j), Ul(b, j)) for j in range(3)) / 2 for k in range(3)) - sum(Zn(n) * (2 * pi / sp(Us(a), Us(b)) * sum(Ec(Us(a), Ul(a, 0), Us(b), Ul(b, 0), 0, i0) * sum(Ec(Us(a), Ul(a, 1), Us(b), Ul(b, 1), 1, i1) * sum(Ec(Us(a), Ul(a, 2), Us(b), Ul(b, 2), 2, i2) * qm_hermite_coulomb(sp(Us(a), Us(b)), i0, i1, i2, sP(Us(a), Us(b), 0) - Xn(n, 0), sP(Us(a), Us(b), 1) - Xn(n, 1), sP(Us(a), Us(b), 2) - Xn(n, 2)) for i2 in range(Ul(a, 2) + Ul(b, 2) + 1)) for i1 in range(Ul(a, 1) + Ul(b, 1) + 1)) for i0 in range(Ul(a, 0) + Ul(b, 0) + 1))) for n in range(3))
@table(uM, uM)
def UG(i: Nat, j: Nat) -> Real:
    return sum(UC0(j, p) * sum(US(p, q) * UC0(i, q) for q in range(uN)) for p in range(uN))
@table(uM, uM)
def UW(i: Nat, j: Nat) -> Real:
    return UG(i, j) - sum(UW(k, j) * UW(k, i) / UW(k, k) for k in range(i))
@table(uM, uN)
def UU(i: Nat, p: Nat) -> Real:
    return (UC0(i, p) - sum(UW(k, i) / sqrt(UW(k, k)) * UU(k, p) for k in range(i))) / sqrt(UW(i, i))
def UAn_() -> Nat: ...
UAn = UAn_()
def UAx(i: Nat, j: Nat) -> Nat: ...
def UAa(i: Nat) -> Nat: ...
def UAb(i: Nat) -> Nat: ...
def UAc(i: Nat) -> Nat: ...
def UBn_() -> Nat: ...
UBn = UBn_()
def UBx(i: Nat, j: Nat) -> Nat: ...
def UBa(i: Nat) -> Nat: ...
def UBb(i: Nat) -> Nat: ...
def UBc(i: Nat) -> Nat: ...
def UEn_() -> Nat: ...
UEn = UEn_()
def UEx(i: Nat, j: Nat) -> Nat: ...
def UEa(i: Nat) -> Nat: ...
def UEb(i: Nat) -> Nat: ...
def Urn_() -> Nat: ...
Urn = Urn_()
def Ury(i: Nat, j: Nat) -> Nat: ...
def Ura(i: Nat, j: Nat) -> Nat: ...
def Urb(i: Nat, j: Nat) -> Nat: ...
def Usn_() -> Nat: ...
Usn = Usn_()
def Usy(i: Nat, j: Nat) -> Nat: ...
def Usa(i: Nat, j: Nat) -> Nat: ...
def Usb(i: Nat, j: Nat) -> Nat: ...
def Ul0(i: Nat) -> Nat: ...
def Ul1(i: Nat) -> Nat: ...
def Ue0_() -> Nat: ...
Ue0 = Ue0_()
def Uw0_() -> Nat: ...
Uw0 = Uw0_()
def Uw1_() -> Nat: ...
Uw1 = Uw1_()
@table(uM)
def Ulo(p: Nat) -> Nat:
    return min(Ul0(p), uN)
@table(uM)
def Uln(p: Nat) -> Nat:
    return min(Ul1(p), uN - Ulo(p))
@table(uM, uN)
def UC(p: Nat, a: Nat) -> Real:
    return UU(p, a) if Ulo(p) <= a and a < Ulo(p) + Uln(p) else 0
def Uds(x: Nat, y: Nat) -> Nat:
    return y - x if x <= y else y + (Ue0 if x < Ue0 else UEn - Ue0) - x
def UeA_d(x: Nat, y: Nat) -> Real:
    return Ued(UEa(x), UEb(x), UEa(y), UEb(y))
@table(Ue0, Uw0)
def UeA_t(i: Nat, j: Nat) -> Real:
    return UeA_d(i, (i + j if i + j < Ue0 else i + j - Ue0))
def UeA(x: Nat, y: Nat) -> Real:
    i = x
    j = y - x if x <= y else y + Ue0 - x
    return UeA_t(i, j) if i == x and (i + j if i + j < Ue0 else i + j - Ue0) == y else UeA_d(x, y)
def UeB_d(x: Nat, y: Nat) -> Real:
    return Ued(UEa(x), UEb(x), UEa(y), UEb(y))
@table(UEn - Ue0, Uw1)
def UeB_t(i: Nat, j: Nat) -> Real:
    return UeB_d(Ue0 + i, (Ue0 + i + j if Ue0 + i + j < UEn else Ue0 + i + j - (UEn - Ue0)))
def UeB(x: Nat, y: Nat) -> Real:
    i = x - Ue0
    j = y - x if x <= y else y + (UEn - Ue0) - x
    return UeB_t(i, j) if Ue0 + i == x and (Ue0 + i + j if Ue0 + i + j < UEn else Ue0 + i + j - (UEn - Ue0)) == y else UeB_d(x, y)
def Uee_d(x: Nat, y: Nat) -> Real:
    return Ued(UEa(x), UEb(x), UEa(y), UEb(y))
def Uee(x: Nat, y: Nat) -> Real:
    return UeA(x, y) if x < Ue0 else UeB(x, y)
@table(uN, uN)
def UEy(a: Nat, b: Nat) -> Nat:
    return UEx(a, b) if UEa(UEx(a, b)) == max(a, b) and UEb(UEx(a, b)) == min(a, b) else UEn
def Uer(a: Nat, b: Nat, c: Nat, d: Nat) -> Real:
    u = UEy(a, b)
    v = UEy(c, d)
    x = min(u, v)
    y = max(u, v)
    j = y - x
    return ((UeA_t(x, j) if j < Uw0 else UeA_t(y, Ue0 - j)) if y < Ue0 else (UeB_t(x - Ue0, j) if j < Uw1 else UeB_t(y - Ue0, UEn - Ue0 - j))) if y < UEn and (y < Ue0 or Ue0 <= x) else Ued(a, b, c, d)
def Uhf1_d(a: Nat, b: Nat, c: Nat, p: Nat) -> Real:
    return sum(UC(p, Ulo(p) + d) * Uer(a, b, c, Ulo(p) + d) for d in range(Uln(p)))
@table(UAn, Urn)
def Uhf1_t(x: Nat, y: Nat) -> Real:
    return Uhf1_d(UAa(x), UAb(x), Ura(UAc(x), y), Urb(UAc(x), y))
def Uhf1(a: Nat, b: Nat, c: Nat, p: Nat) -> Real:
    x = UAx(a, b)
    y = Ury(c, p)
    return Uhf1_t(x, y) if UAa(x) == a and UAb(x) == b and Ura(UAc(x), y) == c and Urb(UAc(x), y) == p else Uhf1_d(a, b, c, p)
def Uhf2_d(a: Nat, b: Nat, p: Nat, q: Nat) -> Real:
    return sum(UC(q, Ulo(q) + c) * Uhf1(a, b, Ulo(q) + c, p) for c in range(Uln(q)))
@table(UAn, Usn)
def Uhf2_t(x: Nat, y: Nat) -> Real:
    return Uhf2_d(UAa(x), UAb(x), Usa(UAc(x), y), Usb(UAc(x), y))
def Uhf2(a: Nat, b: Nat, p: Nat, q: Nat) -> Real:
    x = UAx(a, b)
    y = Usy(p, q)
    return Uhf2_t(x, y) if UAa(x) == a and UAb(x) == b and Usa(UAc(x), y) == p and Usb(UAc(x), y) == q else Uhf2_d(a, b, p, q)
def Uhf(p: Nat, q: Nat, a: Nat, b: Nat) -> Real:
    return Uhf2(max(a, b), min(a, b), max(p, q), min(p, q))
def Umo1_d(a: Nat, b: Nat, c: Nat, p: Nat) -> Real:
    return sum(UC(p, Ulo(p) + d) * Uhf(a, b, c, Ulo(p) + d) for d in range(Uln(p)))
@table(UBn, Urn)
def Umo1_t(x: Nat, y: Nat) -> Real:
    return Umo1_d(UBa(x), UBb(x), Ura(UBc(x), y), Urb(UBc(x), y))
def Umo1(a: Nat, b: Nat, c: Nat, p: Nat) -> Real:
    x = UBx(a, b)
    y = Ury(c, p)
    return Umo1_t(x, y) if UBa(x) == a and UBb(x) == b and Ura(UBc(x), y) == c and Urb(UBc(x), y) == p else Umo1_d(a, b, c, p)
def Umo2_d(a: Nat, b: Nat, p: Nat, q: Nat) -> Real:
    return sum(UC(q, Ulo(q) + c) * Umo1(a, b, Ulo(q) + c, p) for c in range(Uln(q)))
@table(UBn, Usn)
def Umo2_t(x: Nat, y: Nat) -> Real:
    return Umo2_d(UBa(x), UBb(x), Usa(UBc(x), y), Usb(UBc(x), y))
def Umo2(a: Nat, b: Nat, p: Nat, q: Nat) -> Real:
    x = UBx(a, b)
    y = Usy(p, q)
    return Umo2_t(x, y) if UBa(x) == a and UBb(x) == b and Usa(UBc(x), y) == p and Usb(UBc(x), y) == q else Umo2_d(a, b, p, q)
def Umo(p: Nat, q: Nat, a: Nat, b: Nat) -> Real:
    return Umo2(max(a, b), min(a, b), max(p, q), min(p, q))
@table(uM, uM)
def Uh1(i: Nat, j: Nat) -> Real:
    return sum(UC(i, p) * UH(p, q) * UC(j, q) for p in range(uN) for q in range(uN))
def sk(i: Nat, m: Nat) -> Nat:
    return m if m < i else m + 1
@table(2, ndX)
def c0(z: Nat, d: Nat) -> Nat:
    return sum(oc(z, m, d) * 128 ** m for m in range(8))
@table(2, ndX, 8)
def c1(z: Nat, d: Nat, i: Nat) -> Nat:
    return sum(oc(z, sk(i, m), d) * 128 ** m for m in range(7))
@table(2, ndX, 8, 7)
def c2(z: Nat, d: Nat, i: Nat, j: Nat) -> Nat:
    return sum(oc(z, sk(i, sk(j, m)), d) * 128 ** m for m in range(6))
@table(2, ndX, 128)
def on(z: Nat, d: Nat, p: Nat) -> Nat:
    return min(1, sum(1 if oc(z, m, d) == p else 0 for m in range(8)))
def cm(z: Nat, d: Nat, e: Nat) -> Nat:
    return sum(on(z, d, oc(z, m, e)) for m in range(8))
def w1(h: Nat, p: Nat, q: Nat) -> Real:
    return (Uh1(p % uM, q % uM) if p // uM == q // uM else 0) if h == 0 else (1 if p == q and uM <= p else 0)
def w2(h: Nat, p: Nat, q: Nat, r: Nat, s: Nat) -> Real:
    return (Umo(p % uM, q % uM, r % uM, s % uM) / 2 if p // uM == q // uM and r // uM == s // uM else 0) if h == 0 else (-1 if uM <= p and uM <= q and r == q - uM and s == p - uM else 0)
def M1(h: Nat, z: Nat, d: Nat, e: Nat) -> Real:
    return 0 if cm(z, d, e) < 7 else sum(sgu(i) * sgu(k) * w1(h, oc(z, i, d), oc(z, k, e)) if c1(z, d, i) == c1(z, e, k) else 0 for i in range(8) for k in range(8))
def M2(h: Nat, z: Nat, d: Nat, e: Nat) -> Real:
    m = cm(z, d, e)
    n = cm(z, e, d)
    return sum(0 if m < 6 + on(z, d, oc(z, k, e)) else sum(0 if m < 6 + on(z, d, oc(z, k, e)) + on(z, d, oc(z, sk(k, l), e)) else sum(0 if n < 6 + on(z, e, oc(z, i, d)) else sum(sgu(i) * sgu(j) * sgu(k) * sgu(l) * w2(h, oc(z, i, d), oc(z, k, e), oc(z, sk(i, j), d), oc(z, sk(k, l), e)) if c2(z, d, i, j) == c2(z, e, k, l) else 0 for j in range(7)) for i in range(8)) for l in range(7)) for k in range(8))
def Ev(h: Nat, z: Nat) -> Real:
    return sum(0 if cm(z, d, e) < 6 else cf(z, d) * cf(z, e) * (M1(h, z, d, e) + M2(h, z, d, e)) for d in range(nd(z)) for e in range(nd(z)))
def Nv(z: Nat) -> Real:
    return sum(cf(z, d) ** 2 for d in range(nd(z)))
assert 0 < uM and uM <= 64 and all(0 < UW(i, i) and all((Ulo(i) <= p and p < Ulo(i) + Uln(i)) or UU(i, p) == 0 for p in range(uN)) for i in range(uM))
assert all(all(oc(z, m, d) < 2 * uM and oc(z, m, d) // uM == (0 if m < 4 + z else 1) and all(oc(z, k, d) < oc(z, m, d) for k in range(m)) for m in range(8)) and all(c0(z, e) != c0(z, d) for e in range(d)) for z in range(2) for d in range(nd(z)))
assert all(Ev(1, z) == 0 and 0 < Nv(z) for z in range(2))
def Eup(z: Nat) -> Real:
    return Enuc + Ev(0, z) / Nv(z)

assert show(Eup(1) - show(Elow)) < 0.2208 and show(Eup(0) - Elow) < 0.2363
```

The certificate's arrays, by value or by size: nS_ = 170; nU_ = 601; sc: 170; so: 171; us: 601; ul: 601; bs: 1316; bl: 1316 × 3; hix: 13 × 13 × 13; hd: 455 × 3; sed: 170; Rl0: 217; Rl1: 217; RAn_ = 10878; RAx: 220 × 220; RAa: 10878; RAb: 10878; RAc: 10878; RBn_ = 1891; RBx: 61 × 61; RBa: 1891; RBb: 1891; RBc: 1891; REn_ = 24310; REx: 220 × 220; REa: 24310; REb: 24310; Re0_ = 13731; Rw0_ = 6866; Rw1_ = 5290; Rra: 2 × 5162; Rrb: 2 × 5162; Rry: 220 × 61; Rrn_ = 5162; Rsa: 2 × 1093; Rsb: 2 × 1093; Rsy: 61 × 61; Rsn_ = 1093; nN_ = 220; nO_ = 217; nP_ = 61; nK_ = 13; nQ_ = 0; nT_ = 1586490; nH_ = 18145; px: 58 × 58; pz: 1776 × 4; to: 1777; tx: 1586490; ty: 1586490; ho: 19 × 19; hq: 190 × 190; hz: 18145 × 4; rgd: 13; rc: 13; Cd: 217 × 220; rggd: 13; rcc: 13; nKK_ = 12; Oc: 217 × 220; oN_ = 220; oO_ = 217; nG_ = 26; nC_ = 7699; nM_ = 20801; nX_ = 600000; nl = [[5, 4, 3, 1, 0, 0, 0], [5, 4, 3, 2, 0, 0, 0], [4, 3, 2, 1, 0, 0, 0]]; node: 3 × 7 × 8; ugd: 3 × 26; ucd: 3 × 26; kind = [0.240491334785, 0.18099347857, 0.078497171645]; shf = [0.001, 0.001, 0.0004]; cvd = [15.522098765432105, 20.002266301036617, 19.59365966518541]; rw: 3 × 7 × 15400; mesh: 20802; rm: 7700; dlt_ = 0.0756; kap_ = 1.5e-06; nD_ = 1756; nV_ = 332; ….

The calls to `show` printed:

```text
[-22.63792011438962223456289 +/- 3.91e-24]
[0.2200802513748405106536750 +/- 3.92e-26]
[0.2355933442285440324219943 +/- 4.33e-26]
```

## Proof

Comments that start with `-->` or `/->` are Lean's own output: what is new in the first goal and its hypotheses before the next tactic, apart from very long entries. In them, … is a subterm that hasn't changed since that goal or hypothesis was last shown.

```lean
-- Left out here: 1354 repetitive declarations (Config, unit, unitOf, …, admits_confined).
section
theorem memo1 (f : ℕ → ℝ) {a0 b0 : ℕ} [Decidable (b0 = a0)] : (if b0 = a0 then f b0 else f a0) = f a0 := by
  split_ifs with h
  --> h : b0 = a0  ⊢ f b0 = f a0
  · simp only [h]
  --> h : ¬b0 = a0  ⊢ f a0 = f a0
  · rfl
theorem memo2 (f : ℕ → ℕ → ℝ) {a0 a1 b0 b1 : ℕ} [Decidable (b0 = a0 ∧ b1 = a1)] : (if b0 = a0 ∧ b1 = a1 then f b0 b1 else f a0 a1) = f a0 a1 := by
  split_ifs with h
  --> h : b0 = a0 ∧ b1 = a1  ⊢ f b0 b1 = f a0 a1
  · simp only [h]
  --> h : ¬(b0 = a0 ∧ b1 = a1)  ⊢ f a0 a1 = f a0 a1
  · rfl
theorem memo3 (f : ℕ → ℕ → ℕ → ℝ) {a0 a1 a2 b0 b1 b2 : ℕ} [Decidable (b0 = a0 ∧ b1 = a1 ∧ b2 = a2)] : (if b0 = a0 ∧ b1 = a1 ∧ b2 = a2 then f b0 b1 b2 else f a0 a1 a2) = f a0 a1 a2 := by
  split_ifs with h
  --> h : b0 = a0 ∧ b1 = a1 ∧ b2 = a2  ⊢ f b0 b1 b2 = f a0 a1 a2
  · simp only [h]
  --> h : ¬(b0 = a0 ∧ b1 = a1 ∧ b2 = a2)  ⊢ f a0 a1 a2 = f a0 a1 a2
  · rfl
theorem memo4 (f : ℕ → ℕ → ℕ → ℕ → ℝ) {a0 a1 a2 a3 b0 b1 b2 b3 : ℕ} [Decidable (b0 = a0 ∧ b1 = a1 ∧ b2 = a2 ∧ b3 = a3)] : (if b0 = a0 ∧ b1 = a1 ∧ b2 = a2 ∧ b3 = a3 then f b0 b1 b2 b3 else f a0 a1 a2 a3) = f a0 a1 a2 a3 := by
  split_ifs with h
  --> h : b0 = a0 ∧ b1 = a1 ∧ b2 = a2 ∧ b3 = a3  ⊢ f b0 b1 b2 b3 = f a0 a1 a2 a3
  · simp only [h]
  --> h : ¬(b0 = a0 ∧ b1 = a1 ∧ b2 = a2 ∧ b3 = a3)  ⊢ f a0 a1 a2 a3 = f a0 a1 a2 a3
  · rfl
theorem memo5 (f : ℕ → ℕ → ℕ → ℕ → ℕ → ℝ) {a0 a1 a2 a3 a4 b0 b1 b2 b3 b4 : ℕ} [Decidable (b0 = a0 ∧ b1 = a1 ∧ b2 = a2 ∧ b3 = a3 ∧ b4 = a4)] : (if b0 = a0 ∧ b1 = a1 ∧ b2 = a2 ∧ b3 = a3 ∧ b4 = a4 then f b0 b1 b2 b3 b4 else f a0 a1 a2 a3 a4) = f a0 a1 a2 a3 a4 := by
  split_ifs with h
  --> h : b0 = a0 ∧ b1 = a1 ∧ b2 = a2 ∧ b3 = a3 ∧ b4 = a4  ⊢ f b0 b1 b2 b3 b4 = f a0 a1 a2 a3 a4
  · simp only [h]
  --> h : ¬(b0 = a0 ∧ b1 = a1 ∧ b2 = a2 ∧ b3 = a3 ∧ b4 = a4)  ⊢ f a0 a1 a2 a3 a4 = f a0 a1 a2 a3 a4
  · rfl
theorem memo6 (f : ℕ → ℕ → ℕ → ℕ → ℕ → ℕ → ℝ) {a0 a1 a2 a3 a4 a5 b0 b1 b2 b3 b4 b5 : ℕ} [Decidable (b0 = a0 ∧ b1 = a1 ∧ b2 = a2 ∧ b3 = a3 ∧ b4 = a4 ∧ b5 = a5)] : (if b0 = a0 ∧ b1 = a1 ∧ b2 = a2 ∧ b3 = a3 ∧ b4 = a4 ∧ b5 = a5 then f b0 b1 b2 b3 b4 b5 else f a0 a1 a2 a3 a4 a5) = f a0 a1 a2 a3 a4 a5 := by
  split_ifs with h
  --> h : b0 = a0 ∧ b1 = a1 ∧ b2 = a2 ∧ b3 = a3 ∧ b4 = a4 ∧ b5 = a5
  --> ⊢ f b0 b1 b2 b3 b4 b5 = f a0 a1 a2 a3 a4 a5
  · simp only [h]
  --> h : ¬(b0 = a0 ∧ b1 = a1 ∧ b2 = a2 ∧ b3 = a3 ∧ b4 = a4 ∧ b5 = a5)
  --> ⊢ f a0 a1 a2 a3 a4 a5 = f a0 a1 a2 a3 a4 a5
  · rfl
theorem memo7 (f : ℕ → ℕ → ℕ → ℕ → ℕ → ℕ → ℕ → ℝ) {a0 a1 a2 a3 a4 a5 a6 b0 b1 b2 b3 b4 b5 b6 : ℕ} [Decidable (b0 = a0 ∧ b1 = a1 ∧ b2 = a2 ∧ b3 = a3 ∧ b4 = a4 ∧ b5 = a5 ∧ b6 = a6)] : (if b0 = a0 ∧ b1 = a1 ∧ b2 = a2 ∧ b3 = a3 ∧ b4 = a4 ∧ b5 = a5 ∧ b6 = a6 then f b0 b1 b2 b3 b4 b5 b6 else f a0 a1 a2 a3 a4 a5 a6) = f a0 a1 a2 a3 a4 a5 a6 := by
  split_ifs with h
  --> h : b0 = a0 ∧ b1 = a1 ∧ b2 = a2 ∧ b3 = a3 ∧ b4 = a4 ∧ b5 = a5 ∧ b6 = a6
  --> ⊢ f b0 b1 b2 b3 b4 b5 b6 = f a0 a1 a2 a3 a4 a5 a6
  · simp only [h]
  --> h : ¬(b0 = a0 ∧ b1 = a1 ∧ b2 = a2 ∧ b3 = a3 ∧ b4 = a4 ∧ b5 = a5 ∧ b6 = a6)
  --> ⊢ f a0 a1 a2 a3 a4 a5 a6 = f a0 a1 a2 a3 a4 a5 a6
  · rfl
theorem memo8 (f : ℕ → ℕ → ℕ → ℕ → ℕ → ℕ → ℕ → ℕ → ℝ) {a0 a1 a2 a3 a4 a5 a6 a7 b0 b1 b2 b3 b4 b5 b6 b7 : ℕ} [Decidable (b0 = a0 ∧ b1 = a1 ∧ b2 = a2 ∧ b3 = a3 ∧ b4 = a4 ∧ b5 = a5 ∧ b6 = a6 ∧ b7 = a7)] : (if b0 = a0 ∧ b1 = a1 ∧ b2 = a2 ∧ b3 = a3 ∧ b4 = a4 ∧ b5 = a5 ∧ b6 = a6 ∧ b7 = a7 then f b0 b1 b2 b3 b4 b5 b6 b7 else f a0 a1 a2 a3 a4 a5 a6 a7) = f a0 a1 a2 a3 a4 a5 a6 a7 := by
  split_ifs with h
  · simp only [h]
  · rfl
noncomputable section
open QM Finset Numerics
theorem sum_window {V : Type*} [AddCommMonoid V] {N lo n : ℕ} (f : ℕ → V) (h : lo + n ≤ N)
    (hz : ∀ a < N, ¬(lo ≤ a ∧ a < lo + n) → f a = 0) : ∑ d ∈ range n, f (lo + d) = ∑ a ∈ range N, f a := by
  rw [← Nat.add_sub_cancel_left (n := lo) (m := n), ← sum_Ico_eq_sum_range]
  --> ⊢ ∑ k ∈ Ico lo (lo + n), f k = ∑ a ∈ range N, f a
  exact sum_subset (fun a => by simp; omega) fun a h1 h2 => hz a (by simpa using h1) (by simpa using h2)
theorem skip0 (c x : ℝ) [Decidable (c = 0)] : (if c = 0 then 0 else c * x) = c * x := by split_ifs <;> simp [*]
theorem sum_cut {V : Type*} [AddCommMonoid V] {n N : ℕ} (h : n ≤ N) (f : ℕ → V) :
    ∑ a ∈ range N, (if a < n then f a else 0) = ∑ a ∈ range n, f a := by
  rw [← sum_filter]; congr 1; ext; simp; omega
theorem sum_cut2 {V : Type*} [AddCommMonoid V] {n N : ℕ} (h : n ≤ N) (f : ℕ → ℕ → V) :
    ∑ a ∈ range N, ∑ b ∈ range N, (if a < n ∧ b < n then f a b else 0) = ∑ a ∈ range n, ∑ b ∈ range n, f a b := by
  simp only [ite_and, sum_ite_irrel, sum_const_zero, sum_cut h]
def RS (E : Type) [NormedAddCommGroup E] [NormedSpace ℝ E] [MeasurableSpace E] [BorelSpace E] : Submodule ℝ (E → ℝ) where
  carrier := {f | Rapid f}
  add_mem' {f g} (hf : Rapid f) (hg : Rapid g) := (by fun_prop : Rapid fun x => f x + g x)
  zero_mem' := Rapid.zero
  smul_mem' c f (hf : Rapid f) := hf.const_mul c
abbrev R1 := RS Space
abbrev R2 := RS (Config 2)
section
variable {E : Type} [NormedAddCommGroup E] [NormedSpace ℝ E] [MeasureSpace E] [BorelSpace E] [FiniteDimensional ℝ E] [(volume : Measure E).IsAddHaarMeasure]
theorem rap (f : RS E) : Rapid f.1 := f.2
theorem PB_int {w : E → ℝ} (hw : Weight w) (f g : RS E) : Integrable fun x => w x * (f.1 x * g.1 x) := by
  have := rap f; have := rap g; generalize f.1 = a at *; generalize g.1 = b at *; /-> a : E → ℝ;  this✝ : Rapid a;  b : E → ℝ;  this : Rapid b  ⊢ Integrable (fun x => w x * (a x * b x)) volume -/ fun_prop
def PB {w : E → ℝ} (hw : Weight w) : RS E →ₗ[ℝ] RS E →ₗ[ℝ] ℝ :=
  .mk₂ ℝ (fun f g => ∫ x, w x * (f.1 x * g.1 x))
    (fun f g h => by rw [← integral_add (PB_int hw _ _) (PB_int hw _ _)]; congr 1; ext; simp; /-> x✝ : E  ⊢ w x✝ * ((↑f x✝ + ↑g x✝) * ↑h x✝) = w x✝ * (↑f x✝ * ↑h x✝) + w x✝ * (↑g x✝ * ↑h x✝) -/ ring)
    (fun c g h => by rw [← integral_smul]; congr 1; ext; simp; /-> x✝ : E  ⊢ w x✝ * (c * ↑g x✝ * ↑h x✝) = c * (w x✝ * (↑g x✝ * ↑h x✝)) -/ ring)
    (fun f g h => by rw [← integral_add (PB_int hw _ _) (PB_int hw _ _)]; congr 1; ext; simp; /-> x✝ : E  ⊢ w x✝ * (↑f x✝ * (↑g x✝ + ↑h x✝)) = w x✝ * (↑f x✝ * ↑g x✝) + w x✝ * (↑f x✝ * ↑h x✝) -/ ring)
    (fun c g h => by rw [← integral_smul]; congr 1; ext; simp; /-> x✝ : E  ⊢ w x✝ * (↑g x✝ * (c * ↑h x✝)) = c * (w x✝ * (↑g x✝ * ↑h x✝)) -/ ring)
theorem PB_ap {w : E → ℝ} (hw : Weight w) (f g : RS E) : PB hw f g = ∫ x, w x * (f.1 x * g.1 x) := rfl
theorem PB_comm {w : E → ℝ} (hw : Weight w) (f g : RS E) : PB hw f g = PB hw g f := by simp only [PB_ap, mul_comm]
def IP : RS E →ₗ[ℝ] RS E →ₗ[ℝ] ℝ := PB (Weight.const 1)
theorem IP_ap (f g : RS E) : IP f g = ∫ x, f.1 x * g.1 x := by simp [IP, PB_ap]
theorem IP_comm (f g : RS E) : IP f g = IP g f := PB_comm _ _ _
theorem IP_pos (f : RS E) : 0 ≤ IP f f := by rw [IP_ap]; /-> ⊢ 0 ≤ ∫ (x : E), ↑f x * ↑f x -/ exact integral_nonneg fun _ => mul_self_nonneg _
theorem int_invol (T : E →ₗ[ℝ] E) (h : ∀ x, T (T x) = x) (f : E → ℝ) : ∫ x, f (T x) = ∫ x, f x := by
  have d : T.det * T.det = 1 := by rw [← LinearMap.det_comp, show T ∘ₗ T = .id from LinearMap.ext h]; /-> ⊢ LinearMap.det LinearMap.id = 1 -/ simp
  have m := Measure.map_linearMap_addHaar_eq_smul_addHaar (volume : Measure E) (left_ne_zero_of_mul_eq_one d)
  --> m : Measure.map (⇑T) volume = ENNReal.ofReal |(LinearMap.det T)⁻¹| • volume
  have c := T.continuous_of_finiteDimensional.measurable
  --> c : Measurable ⇑T
  have : MeasurePreserving (MeasurableEquiv.ofInvolutive T h c) volume volume :=
    ⟨c, m.trans (by rcases mul_self_eq_one_iff.1 d with e | e <;> simp [e])⟩
  exact this.integral_comp' f
end
theorem rapid_tp {f g : Space → ℝ} (hf : Rapid f) (hg : Rapid g) : Rapid fun y : Config 2 => f (y 0) * g (y 1) := by fun_prop
def tp : R1 →ₗ[ℝ] R1 →ₗ[ℝ] R2 := .mk₂ ℝ (fun f g => ⟨_, rapid_tp (rap f) (rap g)⟩)
  (by intros; ext; simp; ring) (by intros; ext; simp; ring) (by intros; ext; simp; ring) (by intros; ext; simp; /-> c✝ : ℝ;  m✝ n✝ : ↥R1;  x✝ : Config 2  ⊢ ↑m✝ (x✝ 0) * (c✝ * ↑n✝ (x✝ 1)) = c✝ * (↑m✝ (x✝ 0) * ↑n✝ (x✝ 1)) -/ ring)
@[simp] theorem tp_ap (f g y) : (tp f g).1 y = f.1 (y 0) * g.1 (y 1) := rfl
def sw : Config 2 →ₗ[ℝ] Config 2 := LinearMap.funLeft ℝ Space ![1, 0]
@[simp] theorem sw0 (y) : sw y 0 = y 1 := rfl
@[simp] theorem sw1 (y) : sw y 1 = y 0 := rfl
theorem sw_sw (y) : sw (sw y) = y := by funext i; /-> i : Fin 2  ⊢ sw (sw y) i = y i -/ fin_cases i <;> rfl
section
variable {w : Config 2 → ℝ} (hw : Weight w)
def EI (f g h k : R1) : ℝ := PB hw (tp f h) (tp g k)
theorem EI_12 (f g h k) : EI hw f g h k = EI hw g f h k := by
  simp only [EI, PB_ap, tp_ap]; congr 1; ext; /-> x✝ : Config 2  ⊢ w x✝ * (↑f (x✝ 0) * ↑h (x✝ 1) * (↑g (x✝ 0) * ↑k (x✝ 1))) = w x✝ * (↑g (x✝ 0) * ↑h (x✝ 1) * (↑f (x✝ 0) * ↑k (x✝ 1))) -/ ring
theorem EI_34 (f g h k) : EI hw f g h k = EI hw f g k h := by
  simp only [EI, PB_ap, tp_ap]; congr 1; ext; /-> x✝ : Config 2  ⊢ w x✝ * (↑f (x✝ 0) * ↑h (x✝ 1) * (↑g (x✝ 0) * ↑k (x✝ 1))) = w x✝ * (↑f (x✝ 0) * ↑k (x✝ 1) * (↑g (x✝ 0) * ↑h (x✝ 1))) -/ ring
theorem EI_sw (hs : ∀ y, w (sw y) = w y) (f g h k) : EI hw f g h k = EI hw h k f g := by
  simp only [EI, PB_ap]; rw [← int_invol sw sw_sw]; congr 1; ext; simp only [tp_ap, hs, sw0, sw1]; /-> x✝ : Config 2  ⊢ w x✝ * (↑f (x✝ 1) * ↑h (x✝ 0) * (↑g (x✝ 1) * ↑k (x✝ 0))) = w x✝ * (↑h (x✝ 0) * ↑f (x✝ 1) * (↑k (x✝ 0) * ↑g (x✝ 1))) -/ ring
theorem EI_iter (f g h k) : EI hw f g h k = ∫ x, ∫ y, f.1 x * g.1 x * (h.1 y * k.1 y) * w ![x, y] := by
  have m := (volume_preserving_finTwoArrow Space).symm
  --> m : MeasurePreserving (⇑MeasurableEquiv.finTwoArrow.symm) volume volume
  have i := (m.integrable_comp_emb (MeasurableEquiv.measurableEmbedding _)).2 (PB_int hw (tp f h) (tp g k))
  --> i : Integrable ((fun x => w x * (↑((tp f) h) x * ↑((tp g) k) x)) ∘ ⇑MeasurableEquiv.finTwoArrow.symm) volume
  rw [EI, PB_ap, ← m.integral_comp']
  --> ⊢ ∫ (x : Space × Space), w (MeasurableEquiv.finTwoArrow.symm x) * (↑((tp f) h) (MeasurableEquiv.finTwoArrow.symm x) * ↑((tp g) k) (MeasurableEquiv.finTwoArrow.symm x)) = …
  refine (integral_prod _ i).trans ?_
  --> ⊢ ∫ (x : Space) (y : Space), ((fun x => w x * (↑((tp f) h) x * ↑((tp g) k) x)) ∘ ⇑MeasurableEquiv.finTwoArrow.symm) (x, y) = …
  congr 1; ext x; congr 1; ext y
  --> x y : Space
  --> ⊢ ((fun x => w x * (↑((tp f) h) x * ↑((tp g) k) x)) ∘ ⇑MeasurableEquiv.finTwoArrow.symm) (x, y) = ↑f x * ↑g x * (↑h y * ↑k y) * w ![x, y]
  change w ![x, y] * (f.1 x * h.1 y * (g.1 x * k.1 y)) = _; /-> ⊢ w ![x, y] * (↑f x * ↑h y * (↑g x * ↑k y)) = ↑f x * ↑g x * (↑h y * ↑k y) * w ![x, y] -/ ring
theorem EI_mm (f g : ℕ → R1) (a b c d) :
    EI hw (f (max a b)) (f (min a b)) (g (max c d)) (g (min c d)) = EI hw (f a) (f b) (g c) (g d) := by
  rcases le_total a b with h | h <;> rcases le_total c d with h' | h' <;>
    simp [h, h', EI_12 hw (f b) (f a), EI_34 hw _ _ (g d) (g c)]
theorem EI_4 (s : Finset ℕ) (c : ℕ → ℝ) (u : ℕ → R1) (f g h) : ∑ i ∈ s, c i * EI hw f g h (u i) = EI hw f g h (∑ i ∈ s, c i • u i) := by
  simp [EI]
theorem EI_3 (s : Finset ℕ) (c : ℕ → ℝ) (u : ℕ → R1) (f g h) : ∑ i ∈ s, c i * EI hw f g (u i) h = EI hw f g h (∑ i ∈ s, c i • u i) := by
  rw [← EI_4]; /-> ⊢ ∑ i ∈ s, c i * EI hw f g (u i) h = ∑ i ∈ s, c i * EI hw f g h (u i) -/ simp only [EI_34 hw f g h]
end
end
end

-- Module NB
section
section
open Numerics
theorem Ec_eq (s i t j k n : ℕ) : Ec s i t j k n = Ec_d s i t j k n := by
  unfold Ec Ec_t
  --> ⊢ (have x := so s + i; have y := so t + j; if us x = s ∧ ul x = i ∧ us y = t ∧ ul y = j then Ec_d (us x) (ul x) (us y) (ul y) k n else Ec_d s i t j k n) = Ec_d s i t j k n
  exact memo4 (fun s i t j => Ec_d s i t j k n)
end
end

-- Module NP
def NP.Facts : Prop :=
  (((0 : ℝ) < Numerics.«kap») ∧ (((0 : ℝ) < Numerics.«dlt») ∧ ((((Numerics.«kin» (3 : ℕ)) + ((12 : ℝ) * Numerics.«kap»)) ≤ (0.5 : ℝ)) ∧ ((∀ «j» : ℕ, «j» < (3 : ℕ) → (((0 : ℝ) < (Numerics.«kind» «j»)) ∧ ((Numerics.«ug» «j» (Numerics.«nG» - (1 : ℕ))) = (0 : ℝ)))) ∧ ((0 : ℕ) < … (the rest restates the numerics in Lean)
section
section
open Numerics

end
end

-- Module NO
def NO.Facts : Prop :=
  ((Numerics.«oO» ≤ Numerics.«nV») ∧ ((Numerics.«oN» ≤ Numerics.«nD») ∧ ((∀ «d» : ℕ, «d» < Numerics.«oN» → (((Numerics.«dt» «d») = (4 : ℕ)) ∧ ((Numerics.«da» «d») = «d»))) ∧ (∀ «p» : ℕ, «p» < Numerics.«oO» → (∀ «d» : ℕ, «d» < Numerics.«nD» → ((Numerics.«Vc» «p» «d») = (if … (the rest restates the numerics in Lean)
section
section
open Numerics
theorem Hm_eq (i j s t a b c : ℕ) : Hm i j s t a b c = Hm_d i j s t a b c := by
  unfold Hm Hm_t
  --> ⊢ (have x := fo i j s t + hix a b c; if fz 0 x = i ∧ fz 1 x = j ∧ fz 2 x = s ∧ fz 3 x = t ∧ hd (fz 4 x) 0 = a ∧ hd (fz 4 x) 1 = b ∧ hd (fz 4 x) 2 = c then Hm_d (fz 0 x) (fz 1 x) (fz 2 x) (fz 3 x) (hd (fz 4 x) 0) (hd (fz 4 x) 1) (hd (fz 4 x) 2) else Hm_d i j s t a b c) = Hm_d i j s t a b c
  exact memo7 (fun i j s t a b c => Hm_d i j s t a b c)
end
end

-- Module Sh
section
noncomputable section
open QM Finset Numerics
def ctr (j : ℕ) : Space := !₂[Xn j 0, Xn j 1, Xn j 2]
@[simp] theorem ctr_ap (j) (k : Fin 3) : ctr j k = Xn j k := by fin_cases k <;> rfl
theorem Xn2 (j) : Xn j 2 = 0 := by simp [Xn]
theorem se_pos (s) : 0 < se s := lt_max_of_lt_right (by norm_num)
theorem sp_pos (s t) : 0 < se s + se t := add_pos (se_pos s) (se_pos t)
def GS (s : ℕ) (l : Fin 3 → ℕ) : Space → ℝ := gto (se s) (ctr (sc s)) l
def pr (a : ℕ) : R1 := ⟨GS (bs a) fun k => bl a k, rapid_gto (se_pos _)⟩
theorem pr_trial (a) : Trial (pr a).1 := trial_gto (se_pos _)
theorem Ec_val (s i t j k n) : Ec s i t j k n = qm_product (se s) (sx s k) i (se t) (sx t k) j n := by
  rw [Ec_eq, Ec_d]
  --> ⊢ Er s t j k i n = qm_product (se s) (sx s k) i (se t) (sx t k) j n
  induction i generalizing n with
  | zero =>
    --> ⊢ Er s t j k 0 n = qm_product (se s) (sx s k) 0 (se t) (sx t k) j n
    rw [Er]; split_ifs with h <;> try contradiction
    --> h : 0 + j < n  ⊢ 0 = qm_product (se s) (sx s k) 0 (se t) (sx t k) j n
    · rw [qm_product_eq_zero h]
    --> h : ¬0 + j < n;  h✝ : 0 = 0  ⊢ Ez s t j k n = qm_product (se s) (sx s k) 0 (se t) (sx t k) j n
    · rw [Ez, if_pos (by omega)]
  | succ i ih =>
    --> ih : ∀ (n : ℕ), Er s t j k i n = qm_product (se s) (sx s k) i (se t) (sx t k) j n
    --> ⊢ Er s t j k (i + 1) n = qm_product (se s) (sx s k) (i + 1) (se t) (sx t k) j n
    rw [Er]; by_cases h : i + 1 + j < n
    --> h : i + 1 + j < n
    --> ⊢ (if i + 1 + j < n then 0 else if i + 1 = 0 then Ez s t j k n else (if n = 0 then 0 else eh s t * Er s t j k (i + 1 - 1) (n - 1)) + eu s t k * Er s t j k (i + 1 - 1) n + ↑(n + 1) * Er s t j k (i + 1 - 1) (n + 1)) = …
    · rw [qm_product_eq_zero h, if_pos h]
    --> h : ¬i + 1 + j < n
    --> ⊢ (if i + 1 + j < n then 0 else if i + 1 = 0 then Ez s t j k n else (if n = 0 then 0 else eh s t * Er s t j k (i + 1 - 1) (n - 1)) + eu s t k * Er s t j k (i + 1 - 1) n + ↑(n + 1) * Er s t j k (i + 1 - 1) (n + 1)) = …
    rw [if_neg h, if_neg (by omega)]
    --> ⊢ (if n = 0 then 0 else eh s t * Er s t j k (i + 1 - 1) (n - 1)) + eu s t k * Er s t j k (i + 1 - 1) n + ↑(n + 1) * Er s t j k (i + 1 - 1) (n + 1) = qm_product (se s) (sx s k) (i + 1) (se t) (sx t k) j n
    simp only [Nat.add_sub_cancel, ih, qm_product, Gaussian.expansion_left, Gaussian.raise, eh, eu]
    split_ifs <;> push_cast <;> ring
def PC (s t : ℕ) : Space := productCentre (se s) (ctr (sc s)) (se t) (ctr (sc t))
theorem PC_ap (s t) (k : Fin 3) : PC s t k = sP s t k := by simp [PC, productCentre, sP, sx]
theorem hS_eq (s t l m F) : hermiteSum (se s) (ctr (sc s)) l (se t) (ctr (sc t)) m F =
    ∑ a ∈ range (l 0 + m 0 + 1), Ec s (l 0) t (m 0) 0 a * ∑ b ∈ range (l 1 + m 1 + 1), Ec s (l 1) t (m 1) 1 b *
      ∑ c ∈ range (l 2 + m 2 + 1), Ec s (l 2) t (m 2) 2 c * F ![a, b, c] := by
  simp only [Ec_val]; /-> ⊢ … = ∑ x ∈ range (l 0 + m 0 + 1), qm_product (se s) (sx s 0) (l 0) (se t) (sx t 0) (m 0) x * ∑ x_1 ∈ range (l 1 + m 1 + 1), qm_product (se s) (sx s 1) (l 1) (se t) (sx t 1) (m 1) x_1 * ∑ x_2 ∈ range (l 2 + m 2 + 1), qm_product (se s) (sx s 2) (l 2) (se t) (sx t 2) (m 2) x_2 * F ![x, x_1, x_2] -/ rfl
theorem nsq (x : Space) : ‖x‖ ^ 2 = x 0 ^ 2 + x 1 ^ 2 + x 2 ^ 2 := by
  simp [EuclideanSpace.norm_sq_eq, Fin.sum_univ_three]
theorem nuclei_eq : nuclei = nucleiOf 3 Zn Xn := rfl
theorem kd_eq (a b) : kd a b = if a = b then 1 else 0 := by simp [kd]
end
end

-- Module Rad
section
noncomputable section
open QM Finset Numerics
def Ur (j : ℕ) (r : ℝ) : ℝ := ∑ g ∈ range (un j), uc j g * Real.exp (-ug j g * r ^ 2)
theorem ug_pos (j g) : 0 ≤ ug j g := by unfold ug; /-> ⊢ 0 ≤ if j < 3 then |ugd j g| else 0 -/ positivity
@[fun_prop] theorem Ur_c (j) : Continuous (Ur j) := by unfold Ur; /-> ⊢ Continuous fun r => ∑ g ∈ range (un j), uc j g * Real.exp (-ug j g * r ^ 2) -/ fun_prop
def Up (j : ℕ) (x : Space) : ℝ := Ur j ‖x - ctr j‖
theorem slow_g {a : ℝ} (h : 0 ≤ a) (c : Space) : Slow fun x => Real.exp (-a * ‖x - c‖ ^ 2) := by fun_prop (disch := positivity)
@[fun_prop] theorem Up_slow (j) : Slow (Up j) := by unfold Up Ur; /-> ⊢ Slow fun x => ∑ g ∈ range (un j), uc j g * Real.exp (-ug j g * ‖x - ctr j‖ ^ 2) -/ exact Slow.sum _ fun g _ => (slow_g (ug_pos j g) _).const_mul _
@[fun_prop] theorem Up_w (j) : Weight (Up j) := (Up_slow j).weight
theorem Up3 (x) : Up 3 x = 1 := by simp [Up, Ur, un, uc, ug]
theorem Ur_le (h : NP.Facts) {j} (hj : j < 3) {r : ℝ} (hr : 0 < r) : Ur j r ≤ kap / r ^ 2 + -Zn j / r + Zn j * softCoulomb (nu j) r := by
  have := (((minorant_poles (n := 5) (r₀ := mesh 0) kap (-Zn j) (.inl h.1.1)).add (minorant_soft (Zn j) (nu j))).add
    (.sum (J := nG - 1) fun g _ => minorant_gaussian (-uc j g) (ug_pos j g))).le (g := mesh) (m := nM) (B := uc j (nG - 1)) (fun i hi => h.2.2.1 i hi j hj) h.2.1.1 h.2.1.2.1.ge hr
    (h.2.1.2.1.trans_le hr.le) (.inl h.2.1.2.2)
  --> this : uc j (nG - 1) ≤ kap / r ^ 2 + -Zn j / r + Zn j * softCoulomb (nu j) r + ∑ j_1 ∈ range (nG - 1), -uc j j_1 * Real.exp (-ug j j_1 * r ^ 2)
  rw [Ur, un, if_pos hj, ← Nat.sub_add_cancel h.1.2.2.2.2, sum_range_succ, (h.1.2.2.2.1 j hj).2]
  --> ⊢ ∑ x ∈ range (nG - Nat.succ 0), uc j x * Real.exp (-ug j x * r ^ 2) + uc j (nG - Nat.succ 0) * Real.exp (-0 * r ^ 2) ≤ …
  simp at this ⊢; /-> this : uc j (nG - 1) + ∑ x ∈ range (nG - 1), uc j x * Real.exp (-(ug j x * r ^ 2)) ≤ …  ⊢ ∑ x ∈ range (nG - 1), uc j x * Real.exp (-(ug j x * r ^ 2)) + uc j (nG - 1) ≤ … -/ linarith
theorem RV (h : NP.Facts) {r : ℝ} (hr : 0 < r) : 0 < ∑ g ∈ range (nKK + 1), rcc g * Real.exp (-rgg g * r ^ 2) ∧
    1 ≤ (∑ g ∈ range (nKK + 1), rcc g * Real.exp (-rgg g * r ^ 2)) * (1 / r - softCoulomb muW r + epsW) := by
  have c : ∃ i < nX + 1, vm i ≤ r ∧ (vm (i + 1) = 0 ∨ r ≤ vm (i + 1)) := by
    by_cases e : vm nX ≤ r
    --> e : vm nX ≤ r
    · exact ⟨nX, by omega, e, .inl (by simp [vm])⟩
    --> e : ¬vm nX ≤ r
    obtain ⟨i, a, b⟩ := exists_mesh_cell vm (m := nX) (x := r) (Nat.pos_of_ne_zero fun z => e (by simp [z, vm, hr.le])) ⟨by simp [vm, hr.le], by linarith⟩
    --> i : ℕ;  a : i < nX;  b : r ∈ Set.Icc (vm i) (vm (i + 1))
    exact ⟨i, by omega, b.1, .inr b.2⟩
  obtain ⟨i, hi, a, b⟩ := c
  --> i : ℕ;  hi : i < nX + 1;  a : vm i ≤ r;  b : vm (i + 1) = 0 ∨ r ≤ vm (i + 1)
  have p : 0 ≤ vm i := by unfold vm; /-> ⊢ 0 ≤ if i = 0 then 0 else if i ≤ nX then 2e-3 * Real.exp (↑i * 2e-5) else 0 -/ positivity
  have k := h.2.2.2.1.2 i hi
  --> k : 1 ≤ Rlow (vm i) (vm (i + 1)) * Vlow (vm i) (vm (i + 1))
  have R := (Minorant.sum (J := nKK) (r₀ := vm i) (n := 2) fun g _ => minorant_gaussian (rcc (g + 1)) (abs_nonneg _ : 0 ≤ rgg (g + 1))).le
    (g := fun k => vm (i + k)) (m := 1) (B := Rlow (vm i) (vm (i + 1)) - rcc 0) (by simp [Rlow, PR, rgg]) one_pos p hr a b
  --> R : Rlow (vm i) (vm (i + 1)) - rcc 0 ≤ ∑ j ∈ range nKK, rcc (j + 1) * Real.exp (-|rggd (j + 1)| * r ^ 2)
  have S := (minorant_soft (r₀ := vm i) (n := 0) (-1) muW).le (g := fun k => vm (i + k)) (m := 1)
    (B := qm_below_soft (-1) muW 0 (vm i) (vm (i + 1)) 0) (by simp) one_pos p hr a b
  --> S : qm_below_soft (-1) muW 0 (vm i) (vm (i + 1)) 0 ≤ -1 * softCoulomb muW r
  have s := softCoulomb_le muW hr
  --> s : softCoulomb muW r ≤ 1 / r
  have V0 : 0 < Vlow (vm i) (vm (i + 1)) := by unfold Vlow epsW; /-> ⊢ 0 < 1e-3 + if vm i < vm (i + 1) then max 0 (1 / vm (i + 1) + qm_below_soft (-1) muW 0 (vm i) (vm (i + 1)) 0) else 0 -/ positivity
  have V : Vlow (vm i) (vm (i + 1)) ≤ 1 / r - softCoulomb muW r + epsW := by
    rw [Vlow]; split_ifs with e
    --> e : vm i < vm (i + 1)
    --> ⊢ epsW + max 0 (1 / vm (i + 1) + qm_below_soft (-1) muW 0 (vm i) (vm (i + 1)) 0) ≤ 1 / r - softCoulomb muW r + epsW
    · have := one_div_le_one_div_of_le hr (b.resolve_left (by linarith))
      --> this : 1 / vm (i + 1) ≤ 1 / r
      rw [add_comm]; gcongr; /-> ⊢ max 0 (1 / vm (i + 1) + qm_below_soft (-1) muW 0 (vm i) (vm (i + 1)) 0) ≤ 1 / r - softCoulomb muW r -/ apply max_le <;> linarith
    --> e : ¬vm i < vm (i + 1)  ⊢ epsW + 0 ≤ 1 / r - softCoulomb muW r + epsW
    · linarith
  have R0 : 0 < Rlow (vm i) (vm (i + 1)) := by nlinarith
  have R' : Rlow (vm i) (vm (i + 1)) ≤ ∑ g ∈ range (nKK + 1), rcc g * Real.exp (-rgg g * r ^ 2) := by
    rw [sum_range_succ', h.2.2.2.1.1]; simp [rgg] at R ⊢; /-> R : Rlow (vm i) (vm (i + 1)) ≤ ∑ x ∈ range nKK, rcc (x + 1) * Real.exp (-(|rggd (x + 1)| * r ^ 2)) + rcc 0  ⊢ Rlow (vm i) (vm (i + 1)) ≤ ∑ x ∈ range nKK, rcc (x + 1) * Real.exp (-(|rggd (x + 1)| * r ^ 2)) + rcc 0 -/ linarith
  exact ⟨by linarith, k.trans (by gcongr; /-> ⊢ 0 ≤ ∑ g ∈ range (nKK + 1), rcc g * Real.exp (-rgg g * r ^ 2) -/ linarith)⟩
theorem ricc {R q : ℝ → ℝ} (hR : Test R) (hq : Continuous q) {a b w s : ℝ} (hab : a ≤ b)
    (h : ∀ r ∈ Set.Icc a b, (w + s * (r - a)) ^ 2 - (w + s * (r - a)) - r * s ≤ q r) :
    a * w * R a ^ 2 - b * (w + s * (b - a)) * R b ^ 2 ≤ ∫ r in a..b, r ^ 2 * deriv R r ^ 2 + q r * R r ^ 2 := by
  have c := hR.smooth.continuous; have c' := hR.smooth.continuous_deriv (by simp)
  --> c : Continuous R;  c' : Continuous (deriv R)
  have d (r) := ((hasDerivAt_id' r).fun_mul ((((hasDerivAt_id' r).sub_const a).const_mul s).const_add w)).fun_mul ((hR.smooth.differentiable (by simp) r).hasDerivAt.fun_pow 2)
  --> d : ∀ (r : ℝ), HasDerivAt (fun i => i * (w + s * (i - a)) * R i ^ 2) ((1 * (w + s * (r - a)) + r * (s * 1)) * R r ^ 2 + r * (w + s * (r - a)) * (↑2 * R r ^ (2 - 1) * deriv R r)) r
  have e := intervalIntegral.integral_eq_sub_of_hasDerivAt (a := a) (b := b) (fun r _ => (d r).fun_neg) (Continuous.intervalIntegrable (by fun_prop) _ _)
  --> e : ∫ (y : ℝ) in a..b, -((1 * (w + s * (y - a)) + y * (s * 1)) * R y ^ 2 + y * (w + s * (y - a)) * (↑2 * R y ^ (2 - 1) * deriv R y)) = -(b * (w + s * (b - a)) * R b ^ 2) - -(a * (w + s * (a - a)) * R a ^ 2)
  refine le_trans (by ring_nf; rfl) (e.ge.trans (intervalIntegral.integral_mono_on hab (Continuous.intervalIntegrable (by fun_prop) _ _) (Continuous.intervalIntegrable (by fun_prop) _ _) fun r hr => ?_))
  --> r : ℝ;  hr : r ∈ Set.Icc a b
  --> ⊢ -((1 * (w + s * (r - a)) + r * (s * 1)) * R r ^ 2 + r * (w + s * (r - a)) * (↑2 * R r ^ (2 - 1) * deriv R r)) ≤ …
  norm_num
  --> ⊢ -(r * (w + s * (r - a)) * (2 * R r * deriv R r)) ≤ … + (w + s * (r - a) + r * s) * R r ^ 2
  nlinarith [mul_le_mul_of_nonneg_right (h r hr) (sq_nonneg (R r)), sq_nonneg (r * deriv R r + (w + s * (r - a)) * R r)]
theorem min_mulc {a b x : ℝ} (c : ℝ) (h : a ≤ x) (k : x ≤ b) : min (a * c) (b * c) ≤ x * c := …  -- left out, as it's much like another proof
theorem vl_le {j i} (hj : j < 3) {r : ℝ} (p : 0 ≤ rm i) (a : rm i ≤ r) (b : i < nC → r ≤ rm (i + 1)) : vl j i ≤ shf j + Ur j r := by
  rw [vl, Ur, un, if_pos hj]; refine add_le_add le_rfl (sum_le_sum fun g _ => ?_)
  --> g : ℕ;  x✝ : g ∈ range nG
  --> ⊢ min (uc j g * Real.exp (-ug j g * rm i ^ 2)) (if i < nC then uc j g * Real.exp (-ug j g * rm (i + 1) ^ 2) else 0) ≤ uc j g * Real.exp (-ug j g * r ^ 2)
  have m {x y : ℝ} (p : 0 ≤ x) (l : x ≤ y) : Real.exp (-ug j g * y ^ 2) ≤ Real.exp (-ug j g * x ^ 2) := by
    have := ug_pos j g; simp only [neg_mul]; /-> this : 0 ≤ ug j g  ⊢ Real.exp (-(ug j g * y ^ 2)) ≤ Real.exp (-(ug j g * x ^ 2)) -/ gcongr
  rw [min_comm]; simp only [mul_comm (uc j g)]; split_ifs with e
  --> e : i < nC
  --> ⊢ min (Real.exp (-ug j g * rm (i + 1) ^ 2) * uc j g) (Real.exp (-ug j g * rm i ^ 2) * uc j g) ≤ Real.exp (-ug j g * r ^ 2) * uc j g
  · exact min_mulc _ (m (p.trans a) (b e)) (m p a)
  --> e : ¬i < nC  ⊢ min 0 (Real.exp (-ug j g * rm i ^ 2) * uc j g) ≤ Real.exp (-ug j g * r ^ 2) * uc j g
  · simpa using min_mulc (uc j g) (Real.exp_pos _).le (m p a)
def vr (j : ℕ) (r : ℝ) : ℝ := (shf j + Ur j r) / (2 * kind j)
theorem rad_pos (h : NP.Facts) {j l} (hj : j < 3) (hl : l < 7) {R : ℝ → ℝ} (hR : Test R) (z : ∀ a < nl j l, R (rm (node j l a)) = 0) :
    0 ≤ radialEnergy (fun _ => 1) (vr j) l R := by
  have kp := (h.1.2.2.2.1 j hj).1
  --> kp : 0 < kind j
  obtain ⟨r0, mono, tl, w5⟩ := h.2.2.2.2.1
  --> r0 : rm 0 = 0;  mono : ∀ i < nC, rm i < rm (i + 1);  tl : ∀ j < 3, 0 ≤ vl j nC ∧ nl j 6 = 0
  --> w5 : ∀ j < 3, ∀ l < 7, wa j l nC = 0.5
  have ch := h.2.2.2.2.2.1; clear h
  --> ch : ∀ i < nC, ∀ j < 3, ∀ l < 7, max (wa j l i ^ 2 - wa j l i) (wb j l i ^ 2 - wb j l i) ≤ ↑l * (↑l + 1) + min (rm i * wsl j l i) (rm (i + 1) * wsl j l i) + min (rm i ^ 2 * (vl j i / kind j)) (rm (i + 1) ^ 2 * (vl j i / kind j)) ∧ (wb j l i = wa j l (i + 1) ∨ 0 < ∑ a ∈ range (nl j l), if node j l a = i + 1 then 1 else 0)
  let q := fun r : ℝ => l * (l + 1) + r ^ 2 * ((shf j + Ur j r) / kind j)
  have hq : Continuous q := by fun_prop
  have c := hR.smooth.continuous; have c' := hR.smooth.continuous_deriv (by simp)
  --> c : Continuous R;  c' : Continuous (deriv R)
  let F := fun r => r ^ 2 * deriv R r ^ 2 + q r * R r ^ 2
  have cF : Continuous F := by fun_prop
  have add (a b) := intervalIntegral.integral_add_adjacent_intervals (μ := volume) (cF.intervalIntegrable 0 a) (cF.intervalIntegrable a b)
  --> add : ∀ (a b : ℝ), (∫ (x : ℝ) in 0..a, F x) + ∫ (x : ℝ) in a..b, F x = ∫ (x : ℝ) in 0..b, F x
  have k (i) (hi : i ≤ nC) : 0 ≤ rm i ∧ -(rm i * wa j l i * R (rm i) ^ 2) ≤ ∫ r in 0..rm i, F r := by
    induction i with
    --> hi : 0 ≤ nC  ⊢ 0 ≤ rm 0 ∧ -(rm 0 * wa j l 0 * R (rm 0) ^ 2) ≤ ∫ (r : ℝ) in 0..rm 0, F r
    | zero => simp [r0]
    | succ i ih =>
      --> ih : i ≤ nC → 0 ≤ rm i ∧ -(rm i * wa j l i * R (rm i) ^ 2) ≤ ∫ (r : ℝ) in 0..rm i, F r
      --> hi : i + 1 ≤ nC
      --> ⊢ 0 ≤ rm (i + 1) ∧ -(rm (i + 1) * wa j l (i + 1) * R (rm (i + 1)) ^ 2) ≤ ∫ (r : ℝ) in 0..rm (i + 1), F r
      obtain ⟨p, ih⟩ := ih (by omega)
      --> p : 0 ≤ rm i;  ih : -(rm i * wa j l i * R (rm i) ^ 2) ≤ ∫ (r : ℝ) in 0..rm i, F r
      have m := mono i hi
      --> m : rm i < rm (i + 1)
      obtain ⟨c1, c2⟩ := ch i hi j hj l hl
      --> c1 : max (wa j l i ^ 2 - wa j l i) (wb j l i ^ 2 - wb j l i) ≤ ↑l * (↑l + 1) + min (rm i * wsl j l i) (rm (i + 1) * wsl j l i) + min (rm i ^ 2 * (vl j i / kind j)) (rm (i + 1) ^ 2 * (vl j i / kind j))
      --> c2 : wb j l i = wa j l (i + 1) ∨ 0 < ∑ a ∈ range (nl j l), if node j l a = i + 1 then 1 else 0
      have e : wa j l i + wsl j l i * (rm (i + 1) - rm i) = wb j l i := by rw [wsl, div_mul_cancel₀ _ (by linarith)]; /-> ⊢ wa j l i + (wb j l i - wa j l i) = wb j l i -/ ring
      have s := ricc hR hq m.le (w := wa j l i) (s := wsl j l i) fun r hr => by
        --> r : ℝ;  hr : r ∈ Set.Icc (rm i) (rm (i + 1))
        --> ⊢ (wa j l i + wsl j l i * (r - rm i)) ^ 2 - (wa j l i + wsl j l i * (r - rm i)) - r * wsl j l i ≤ q r
        have a := min_mulc (wsl j l i) hr.1 hr.2
        --> a : min (rm i * wsl j l i) (rm (i + 1) * wsl j l i) ≤ r * wsl j l i
        have b := min_mulc (vl j i / kind j) (pow_le_pow_left₀ p hr.1 2) (pow_le_pow_left₀ (p.trans hr.1) hr.2 2)
        --> b : min (rm i ^ 2 * (vl j i / kind j)) (rm (i + 1) ^ 2 * (vl j i / kind j)) ≤ r ^ 2 * (vl j i / kind j)
        have v : r ^ 2 * (vl j i / kind j) ≤ r ^ 2 * ((shf j + Ur j r) / kind j) := by gcongr; /-> ⊢ vl j i ≤ shf j + Ur j r -/ exact vl_le hj p hr.1 fun _ => hr.2
        have cv (w s x d : ℝ) (a : 0 ≤ x) (b : x ≤ d) : (w + s * x) ^ 2 - (w + s * x) ≤ max (w ^ 2 - w) ((w + s * d) ^ 2 - (w + s * d)) := by
          rcases le_total (s * (2 * w - 1) + s ^ 2 * x) 0 with t | t
          --> t : s * (2 * w - 1) + s ^ 2 * x ≤ 0
          · exact le_max_of_le_left (by nlinarith only [t, a])
          --> t : 0 ≤ s * (2 * w - 1) + s ^ 2 * x
          · exact le_max_of_le_right (by linarith only [mul_nonneg (sub_nonneg.2 b) (add_nonneg t (mul_nonneg (sq_nonneg s) (a.trans b)))])
        have := cv (wa j l i) (wsl j l i) (r - rm i) (rm (i + 1) - rm i) (by linarith [hr.1]) (by linarith [hr.2])
        --> this : (wa j l i + wsl j l i * (r - rm i)) ^ 2 - (wa j l i + wsl j l i * (r - rm i)) ≤ max (wa j l i ^ 2 - wa j l i) ((wa j l i + wsl j l i * (rm (i + 1) - rm i)) ^ 2 - (wa j l i + wsl j l i * (rm (i + 1) - rm i)))
        rw [e] at this; simp only [q]; /-> this : … ≤ max (wa j l i ^ 2 - wa j l i) (wb j l i ^ 2 - wb j l i)  ⊢ … ≤ ↑l * (↑l + 1) + r ^ 2 * ((shf j + Ur j r) / kind j) -/ linarith only [a, b, v, this, c1]
      --> s : rm i * wa j l i * R (rm i) ^ 2 - rm (i + 1) * (wa j l i + wsl j l i * (rm (i + 1) - rm i)) * R (rm (i + 1)) ^ 2 ≤ ∫ (r : ℝ) in rm i..rm (i + 1), r ^ 2 * deriv R r ^ 2 + q r * R r ^ 2
      have n : rm (i + 1) * wb j l i * R (rm (i + 1)) ^ 2 = rm (i + 1) * wa j l (i + 1) * R (rm (i + 1)) ^ 2 := by
        rcases c2 with c | c
        --> c : wb j l i = wa j l (i + 1)
        · rw [c]
        --> c : 0 < ∑ a ∈ range (nl j l), if node j l a = i + 1 then 1 else 0
        obtain ⟨a, ha, e⟩ := exists_ne_zero_of_sum_ne_zero c.ne'
        --> a : ℕ;  ha : a ∈ range (nl j l);  e : (if node j l a = i + 1 then 1 else 0) ≠ 0
        have := z a (mem_range.1 ha); simp at e; rw [e] at this; /-> this : R (rm (i + 1)) = 0;  e : node j l a = i + 1 -/ simp [this]
      rw [e, n] at s; rw [← add (rm i)]; /-> s : rm i * wa j l i * R (rm i) ^ 2 - rm (i + 1) * wa j l (i + 1) * R (rm (i + 1)) ^ 2 ≤ …  ⊢ 0 ≤ rm (i + 1) ∧ … ≤ (∫ (x : ℝ) in 0..rm i, F x) + ∫ (x : ℝ) in rm i..rm (i + 1), F x -/ exact ⟨by linarith, by linarith⟩
  obtain ⟨p, k⟩ := k nC le_rfl
  --> p : 0 ≤ rm nC;  k : -(rm nC * wa j l nC * R (rm nC) ^ 2) ≤ ∫ (r : ℝ) in 0..rm nC, F r
  have iF : Integrable F := cF.integrable_of_hasCompactSupport (by
    --> ⊢ HasCompactSupport F
    simp only [F, sq]; /-> ⊢ HasCompactSupport fun r => r * r * (deriv R r * deriv R r) + q r * (R r * R r) -/ exact hR.compact.deriv.mul_left.mul_left.add hR.compact.mul_left.mul_left)
  have : 0 ≤ ∫ r in Set.Ioi 0, F r := by
    refine ge_of_tendsto (intervalIntegral_tendsto_integral_Ioi 0 iF.integrableOn Filter.tendsto_id) ?_
    --> ⊢ ∀ᶠ (c : ℝ) in Filter.atTop, 0 ≤ ∫ (x : ℝ) in 0..id c, F x
    obtain ⟨B, -, hB⟩ := hR.compact.exists_pos_le_norm
    --> B : ℝ;  hB : ∀ (x : ℝ), B ≤ ‖x‖ → R x = 0
    filter_upwards [Filter.eventually_ge_atTop B, Filter.eventually_ge_atTop (rm nC)] with b b1 b2
    --> b : ℝ;  b1 : B ≤ b;  b2 : rm nC ≤ b  ⊢ 0 ≤ ∫ (x : ℝ) in 0..id b, F x
    have s := ricc hR hq b2 (w := 0.5) (s := 0) fun r hr => by
      --> r : ℝ;  hr : r ∈ Set.Icc (rm nC) b
      --> ⊢ (0.5 + 0 * (r - rm nC)) ^ 2 - (0.5 + 0 * (r - rm nC)) - r * 0 ≤ q r
      have := (tl j hj).1.trans (vl_le hj p hr.1 (by simp))
      --> this : 0 ≤ shf j + Ur j r
      exact le_trans (by norm_num) (by positivity : 0 ≤ q r)
    --> s : rm nC * 0.5 * R (rm nC) ^ 2 - b * (0.5 + 0 * (b - rm nC)) * R b ^ 2 ≤ ∫ (r : ℝ) in rm nC..b, r ^ 2 * deriv R r ^ 2 + q r * R r ^ 2
    rw [hB b (b1.trans (le_abs_self b))] at s; rw [w5 j hj l hl] at k
    --> k : -(rm nC * 0.5 * R (rm nC) ^ 2) ≤ ∫ (r : ℝ) in 0..rm nC, F r
    --> s : rm nC * 0.5 * R (rm nC) ^ 2 - b * (0.5 + 0 * (b - rm nC)) * 0 ^ 2 ≤ …
    rw [id, ← add (rm nC)]; /-> ⊢ 0 ≤ (∫ (x : ℝ) in 0..rm nC, F x) + ∫ (x : ℝ) in rm nC..b, F x -/ linarith
  refine (div_nonneg this two_pos.le).trans_eq ?_
  --> ⊢ (∫ (r : ℝ) in Set.Ioi 0, F r) / 2 = radialEnergy (fun x => 1) (vr j) l R
  rw [← integral_div, radialEnergy]; congr 1; ext r; simp only [F, q, vr]; /-> r : ℝ  ⊢ (r ^ 2 * deriv R r ^ 2 + (↑l * (↑l + 1) + r ^ 2 * ((shf j + Ur j r) / kind j)) * R r ^ 2) / 2 = 1 * ((r ^ 2 * deriv R r ^ 2 + ↑l * (↑l + 1) * R r ^ 2) / 2) + r ^ 2 * ((shf j + Ur j r) / (2 * kind j)) * R r ^ 2 -/ ring
theorem vr_w (j) : Weight fun x => vr j ‖x - ctr j‖ := by change Weight fun x => (shf j + Up j x) / _; /-> ⊢ Weight fun x => (shf j + Up j x) / (2 * kind j) -/ fun_prop
theorem few (h : NP.Facts) {j} (hj : j < 3) : FewBelow Trial (form₁ fun x => vr j ‖x - ctr j‖) 0 (∑ l ∈ range 6, (2 * l + 1) * nl j l) := by
  refine fewBelow_trial (vr_w j) (IndexLE.of_conditions (isL2Form_form₁ (vr_w j)).test.toIsSubspace
    ((range 6).sigma fun l : ℕ => Icc (-l : ℤ) l ×ˢ range (nl j l)) (fun a f => partialWave (ctr j) a.1 a.2.1 f (rm (node j a.1 a.2.2))) ?_ ?_ ?_)
  --> ⊢ ∀ a ∈ (range 6).sigma fun l => Icc (-↑l) ↑l ×ˢ range (nl j l), LinearOn Test fun f => partialWave (ctr j) a.fst a.snd.1 f (rm (node j a.fst a.snd.2))
  · intro a _ t f g hf hg
    --> a : (_ : ℕ) × ℤ × ℕ;  a✝ : a ∈ (range 6).sigma fun l => Icc (-↑l) ↑l ×ˢ range (nl j l);  t : ℝ
    --> f g : Space → ℝ;  hf : Test f;  hg : Test g
    --> ⊢ (fun f => …) (t • f + g) = t * (fun f => partialWave (ctr j) a.fst a.snd.1 f (rm (node j a.fst a.snd.2))) f + (fun f => partialWave (ctr j) a.fst a.snd.1 f (rm (node j a.fst a.snd.2))) g
    have c := hf.smooth.continuous; have c' := hg.smooth.continuous
    --> c : Continuous f;  c' : Continuous g
    simp only [partialWave]; rw [← integral_const_mul, ← integral_add]
    --> ⊢ ∫ (ω : Space), solidHarmonic a.fst a.snd.1 ω * (t • f + g) (ctr j + rm (node j a.fst a.snd.2) • ω) ∂solidAngle = ∫ (a_1 : Space), t * (solidHarmonic a.fst a.snd.1 a_1 * f (ctr j + rm (node j a.fst a.snd.2) • a_1)) + solidHarmonic a.fst a.snd.1 a_1 * g (ctr j + rm (node j a.fst a.snd.2) • a_1) ∂solidAngle
    · congr 1; ext; simp; /-> x✝ : Space  ⊢ solidHarmonic a.fst a.snd.1 x✝ * (t * f (ctr j + rm (node j a.fst a.snd.2) • x✝) + g (ctr j + rm (node j a.fst a.snd.2) • x✝)) = t * (solidHarmonic a.fst a.snd.1 x✝ * f (ctr j + rm (node j a.fst a.snd.2) • x✝)) + solidHarmonic a.fst a.snd.1 x✝ * g (ctr j + rm (node j a.fst a.snd.2) • x✝) -/ ring
    --> ⊢ Integrable (fun a_1 => t * (solidHarmonic a.fst a.snd.1 a_1 * f (ctr j + rm (node j a.fst a.snd.2) • a_1))) solidAngle
    all_goals exact integrable_solidAngle (by fun_prop)
  --> ⊢ #((range 6).sigma fun l => Icc (-↑l) ↑l ×ˢ range (nl j l)) ≤ ∑ l ∈ range 6, (2 * l + 1) * nl j l
  · rw [card_sigma]; refine sum_le_sum fun l _ => ?_
    --> l : ℕ;  x✝ : l ∈ range 6  ⊢ #(Icc (-↑l) ↑l ×ˢ range (nl j l)) ≤ (2 * l + 1) * nl j l
    rw [card_product, card_range, Int.card_Icc]; gcongr; /-> ⊢ (↑l + 1 - -↑l).toNat ≤ 2 * l + 1 -/ omega
  --> ⊢ ∀ (f : Space → ℝ), Test f → (∀ a ∈ (range 6).sigma fun l => Icc (-↑l) ↑l ×ˢ range (nl j l), partialWave (ctr j) a.fst a.snd.1 f (rm (node j a.fst a.snd.2)) = 0) → 0 ≤ form₁ (fun x => vr j ‖x - ctr j‖) f f - 0 * ∫ (x : Space), f x ^ 2
  · intro f hf z
    --> f : Space → ℝ;  hf : Test f
    --> z : ∀ a ∈ (range 6).sigma fun l => Icc (-↑l) ↑l ×ˢ range (nl j l), partialWave (ctr j) a.fst a.snd.1 f (rm (node j a.fst a.snd.2)) = 0
    have cv : Continuous (vr j) := by unfold vr; /-> ⊢ Continuous fun r => (shf j + Ur j r) / (2 * kind j) -/ fun_prop
    have s := sum_radialEnergy_le (w := fun _ => 1) (v := vr j) (ctr j) 6 hf (by simp) continuous_const.locallyIntegrable
      (Continuous.locallyIntegrable (by fun_prop)) measurable_const cv.measurable fun R hR => rad_pos h hj (by omega) hR (by simp [(h.2.2.2.2.1.2.2.1 j hj).2])
    --> s : ∑ l ∈ range 6, ∑ m ∈ Icc (-↑l) ↑l, radialEnergy (fun x => 1) (vr j) l (partialWave (ctr j) l m f) ≤ ∫ (x : Space), 1 * (gradSq f x / 2) + vr j ‖x - ctr j‖ * f x ^ 2
    refine le_trans (sum_nonneg fun l hl => sum_nonneg fun m hm => rad_pos h hj (by simp at hl; omega) (test_partialWave hf _ _ _)
      fun a ha => z ⟨l, m, a⟩ (mem_sigma.2 ⟨hl, mem_product.2 ⟨hm, mem_range.2 ha⟩⟩)) (s.trans_eq ?_)
    --> ⊢ ∫ (x : Space), 1 * (gradSq f x / 2) + vr j ‖x - ctr j‖ * f x ^ 2 = …
    simp [form₁, gradSq, sq, sum_div]
end
end

-- Module Fk
section
noncomputable section
open QM Finset Numerics
local notation "⟪" x ", " y "⟫" => inner ℝ x y
abbrev SO (up : ℕ) := SpinOrbitals (· % 2) (spinCount 8 up)
def Pos {ι : Type} (s : Finset ι) (X : ι → ι → ℝ) : Prop := ∀ u : ι → Fock, 0 ≤ ∑ i ∈ s, ∑ j ∈ s, X i j * ⟪u i, u j⟫
theorem ifs {V : Type} [AddCommMonoid V] {n e : ℕ} (h : e < n) (f : ℕ → V) : ∑ i ∈ range n, (if e = i then f i else 0) = f e := by simp [h]
theorem pos_of {ι : Type} {n D} (h : psd n D) (s : Finset ι) (e : ι → ℕ) (c : ι → ℝ) (he : ∀ i ∈ s, e i < n) :
    Pos s fun i j => c i * D (e i) (e j) * c j := fun u => by
  --> ⊢ 0 ≤ ∑ i ∈ s, ∑ j ∈ s, (fun i j => c i * D (e i) (e j) * c j) i j * ⟪u i, u j⟫
  refine (Fock.sum_inner_nonneg h fun a => ∑ i ∈ s, (if e i = a then c i else 0) • u i).trans_eq ?_
  --> ⊢ ∑ i ∈ range n, ∑ j ∈ range n, D i j * ⟪∑ i_1 ∈ s, (if e i_1 = i then c i_1 else 0) • u i_1, ∑ i ∈ s, (if e i = j then c i else 0) • u i⟫ = …
  simp only [sum_inner]; simp only [inner_sum, mul_sum, sum_comm (s := range n) (t := s), real_inner_smul_left, real_inner_smul_right]
  --> ⊢ ∑ x ∈ s, ∑ y ∈ s, ∑ x_1 ∈ range n, ∑ x_2 ∈ range n, D x_1 x_2 * ((if e y = x_2 then c y else 0) * ((if e x = x_1 then c x else 0) * ⟪u x, u y⟫)) = ∑ x ∈ s, ∑ x_1 ∈ s, c x * D (e x) (e x_1) * c x_1 * ⟪u x, u x_1⟫
  refine sum_congr rfl fun i hi => sum_congr rfl fun j hj => ?_
  --> i : ι;  hi : i ∈ s;  j : ι;  hj : j ∈ s
  --> ⊢ ∑ x ∈ range n, ∑ x_1 ∈ range n, D x x_1 * ((if e j = x_1 then c j else 0) * ((if e i = x then c i else 0) * ⟪u i, u j⟫)) = c i * D (e i) (e j) * c j * ⟪u i, u j⟫
  simp [he i hi, he j hj]; /-> ⊢ D (e i) (e j) * (c j * (c i * ⟪u i, u j⟫)) = c i * D (e i) (e j) * c j * ⟪u i, u j⟫ -/ ring
abbrev sq2 (n : ℕ) := range n ×ˢ range n
def dl (p q : ℕ) : ℝ := if p = q then 1 else 0
theorem dl_comm (p q) : dl p q = dl q p := by simp [dl, eq_comm]
def md (s p : ℕ) := 2 * p + s
theorem dmd {s t} (hs : s < 2) (ht : t < 2) (p q) : SpinOrbitals.δ (md s p) (md t q) = if s = t then dl p q else 0 := by
  unfold SpinOrbitals.δ md dl; grind
theorem s2 {V : Type} [AddCommMonoid V] (f : ℕ → V) : ∑ s ∈ range 2, f s = f 0 + f 1 := by simp [sum_range_succ]
theorem bess {ι : Type} (s : Finset ι) (n : ℕ) (χ : ℕ → ι → ℝ) (h : psd n fun I J => dl I J - ∑ i ∈ s, χ I i * χ J i) (v : ι → Fock) :
    ∑ I ∈ range n, ⟪∑ i ∈ s, χ I i • v i, ∑ i ∈ s, χ I i • v i⟫ ≤ ∑ i ∈ s, ⟪v i, v i⟫ := by
  obtain ⟨F, hF⟩ : ∃ F : ℕ → Fock, ∀ I, ∑ i ∈ s, χ I i • v i = F I := ⟨_, fun _ => rfl⟩
  simp only [hF]
  --> ⊢ ∑ x ∈ range n, ⟪F x, F x⟫ ≤ ∑ i ∈ s, ⟪v i, v i⟫
  have a := Fock.sum_inner_nonneg h F
  --> a : 0 ≤ ∑ i ∈ range n, ∑ j ∈ range n, (dl i j - ∑ i_1 ∈ s, χ i i_1 * χ j i_1) * ⟪F i, F j⟫
  have b : 0 ≤ ∑ i ∈ s, ⟪v i - ∑ I ∈ range n, χ I i • F I, v i - ∑ I ∈ range n, χ I i • F I⟫ := sum_nonneg fun _ _ => real_inner_self_nonneg
  have c : ∑ i ∈ s, ⟪v i, ∑ I ∈ range n, χ I i • F I⟫ = ∑ I ∈ range n, ⟪F I, F I⟫ := by
    simp only [inner_sum]; rw [sum_comm]; refine sum_congr rfl fun I _ => ?_
    --> I : ℕ;  x✝ : I ∈ range n  ⊢ ∑ x ∈ s, ⟪v x, χ I x • F I⟫ = ⟪F I, F I⟫
    nth_rw 2 [← hF]; /-> ⊢ ∑ x ∈ s, ⟪v x, χ I x • F I⟫ = ⟪∑ i ∈ s, χ I i • v i, F I⟫ -/ simp only [sum_inner, real_inner_smul_left, real_inner_smul_right]
  have d : ∑ i ∈ s, ⟪∑ I ∈ range n, χ I i • F I, ∑ I ∈ range n, χ I i • F I⟫ = ∑ I ∈ range n, ∑ J ∈ range n, (∑ i ∈ s, χ I i * χ J i) * ⟪F I, F J⟫ := by
    simp only [sum_inner, real_inner_smul_left]; /-> ⊢ ∑ x ∈ s, ∑ x_1 ∈ range n, χ x_1 x * ⟪F x_1, ∑ I ∈ range n, χ I x • F I⟫ = … -/ simp only [inner_sum, real_inner_smul_right, mul_sum, sum_mul, sum_comm (s := s), mul_assoc]
  simp only [real_inner_sub_sub_self, sum_add_distrib, sum_sub_distrib, ← mul_sum, c, d] at b
  --> b : 0 ≤ ∑ x ∈ s, ⟪v x, v x⟫ - 2 * ∑ I ∈ range n, ⟪F I, F I⟫ + ∑ I ∈ range n, ∑ J ∈ range n, (∑ i ∈ s, χ I i * χ J i) * ⟪F I, F J⟫
  simp +contextual only [sub_mul, sum_sub_distrib, dl, ite_mul, one_mul, zero_mul, sum_ite_eq, if_true] at a
  --> a : 0 ≤ ∑ x ∈ range n, ⟪F x, F x⟫ - ∑ x ∈ range n, ∑ x_1 ∈ range n, (∑ i ∈ s, χ x i * χ x_1 i) * ⟪F x, F x_1⟫
  linarith
namespace FK
variable {up : ℕ} (m : SO up)
def g1 (p q : ℕ) : ℝ := ∑ s ∈ range 2, m.γ (md s p) (md s q)
def g2 (p q r s : ℕ) : ℝ := ∑ σ ∈ range 2, ∑ τ ∈ range 2, m.Γ (md σ p) (md τ q) (md σ r) (md τ s)
theorem g1c (p q) : g1 m p q = g1 m q p := sum_congr rfl fun _ _ => real_inner_comm _ _
theorem Gsw (p q r s) : m.Γ p q r s = m.Γ q p s r := by rw [m.Γ_swap_left, m.Γ_swap_right, neg_neg]
theorem g2c (p q r s) : g2 m p q r s = g2 m r s p q := sum_congr rfl fun _ _ => sum_congr rfl fun _ _ => real_inner_comm _ _
theorem g2s (p q r s) : g2 m p q r s = g2 m q p s r := by
  rw [g2, sum_comm]; /-> ⊢ ∑ y ∈ range 2, ∑ x ∈ range 2, SpinOrbitals.Γ m (md x p) (md y q) (md x r) (md y s) = g2 m q p s r -/ exact sum_congr rfl fun _ _ => sum_congr rfl fun _ _ => Gsw m _ _ _ _
variable {n : ℕ} {X : ℕ × ℕ → ℕ × ℕ → ℝ}
theorem adj' (p u w) : ⟪u, m.c p w⟫ = ⟪m.a p u, w⟫ := by rw [real_inner_comm, m.adjoint, real_inner_comm]
theorem cQ (h : Pos (sq2 n) X) : 0 ≤ ∑ i ∈ sq2 n, ∑ j ∈ sq2 n, X i j * (4 * (dl i.1 j.1 * dl i.2 j.2) - 2 * (dl i.1 j.2 * dl i.2 j.1)
    - 2 * (dl i.1 j.1 * g1 m i.2 j.2) - 2 * (dl i.2 j.2 * g1 m i.1 j.1) + dl i.1 j.2 * g1 m i.2 j.1 + dl i.2 j.1 * g1 m i.1 j.2 + g2 m i.1 i.2 j.1 j.2) := by
  have k (s t) := h fun i => m.c (md s i.1) (m.c (md t i.2) m.Ψ)
  --> k : ∀ (s t : ℕ), 0 ≤ ∑ i ∈ sq2 n, ∑ j ∈ sq2 n, X i j * ⟪(m.c (md s i.1)) ((m.c (md t i.2)) m.Ψ), (m.c (md s j.1)) ((m.c (md t j.2)) m.Ψ)⟫
  refine (add_nonneg (add_nonneg (k 0 0) (k 0 1)) (add_nonneg (k 1 0) (k 1 1))).trans_eq ?_
  simp only [← sum_add_distrib]; refine sum_congr rfl fun i _ => sum_congr rfl fun j _ => ?_
  --> i : ℕ × ℕ;  x✝¹ : i ∈ sq2 n;  j : ℕ × ℕ;  x✝ : j ∈ sq2 n
  --> ⊢ X i j * ⟪(m.c (md 0 i.1)) ((m.c (md 0 i.2)) m.Ψ), (m.c (md 0 j.1)) ((m.c (md 0 j.2)) m.Ψ)⟫ + X i j * ⟪(m.c (md 0 i.1)) ((m.c (md 1 i.2)) m.Ψ), (m.c (md 0 j.1)) ((m.c (md 1 j.2)) m.Ψ)⟫ + (X i j * ⟪(m.c (md 1 i.1)) ((m.c (md 0 i.2)) m.Ψ), (m.c (md 1 j.1)) ((m.c (md 0 j.2)) m.Ψ)⟫ + X i j * ⟪(m.c (md 1 i.1)) ((m.c (md 1 i.2)) m.Ψ), (m.c (md 1 j.1)) ((m.c (md 1 j.2)) m.Ψ)⟫) = …
  rw [g2c, g1c m i.1, g1c m i.1, g1c m i.2, g1c m i.2]
  --> ⊢ … = X i j * (… - 2 * (dl i.1 j.1 * g1 m j.2 i.2) - 2 * (dl i.2 j.2 * g1 m j.1 i.1) + dl i.1 j.2 * g1 m j.1 i.2 + dl i.2 j.1 * g1 m j.2 i.1 + g2 m j.1 j.2 i.1 i.2)
  simp [m.Q, dmd, g1, g2, s2]; ring
theorem cT (h : Pos (sq2 n) X) : 0 ≤ ∑ i ∈ sq2 n, ∑ j ∈ sq2 n, X i j * (3 * (dl i.2 j.2 * g1 m i.1 j.1) - 2 * g2 m i.1 j.2 j.1 i.2 - g2 m i.1 j.2 i.2 j.1) := by
  have k (s t) := h fun i => m.c (md s i.2) (m.a (md t i.1) m.Ψ)
  --> k : ∀ (s t : ℕ), 0 ≤ ∑ i ∈ sq2 n, ∑ j ∈ sq2 n, X i j * ⟪(m.c (md s i.2)) ((m.a (md t i.1)) m.Ψ), (m.c (md s j.2)) ((m.a (md t j.1)) m.Ψ)⟫
  have l := h fun i => m.c (md 0 i.2) (m.a (md 0 i.1) m.Ψ) - m.c (md 1 i.2) (m.a (md 1 i.1) m.Ψ)
  --> l : 0 ≤ ∑ i ∈ sq2 n, ∑ j ∈ sq2 n, X i j * ⟪(m.c (md 0 i.2)) ((m.a (md 0 i.1)) m.Ψ) - (m.c (md 1 i.2)) ((m.a (md 1 i.1)) m.Ψ), (m.c (md 0 j.2)) ((m.a (md 0 j.1)) m.Ψ) - (m.c (md 1 j.2)) ((m.a (md 1 j.1)) m.Ψ)⟫
  have a := add_nonneg (k 0 1) (k 1 0)
  --> a : 0 ≤ ∑ i ∈ sq2 n, ∑ j ∈ sq2 n, X i j * ⟪(m.c (md 0 i.2)) ((m.a (md 1 i.1)) m.Ψ), (m.c (md 0 j.2)) ((m.a (md 1 j.1)) m.Ψ)⟫ + ∑ i ∈ sq2 n, ∑ j ∈ sq2 n, X i j * ⟪(m.c (md 1 i.2)) ((m.a (md 0 i.1)) m.Ψ), (m.c (md 1 j.2)) ((m.a (md 0 j.1)) m.Ψ)⟫
  refine (add_nonneg (add_nonneg a a) l).trans_eq ?_
  simp only [← sum_add_distrib]; refine sum_congr rfl fun i _ => sum_congr rfl fun j _ => ?_
  --> i : ℕ × ℕ;  x✝¹ : i ∈ sq2 n;  j : ℕ × ℕ;  x✝ : j ∈ sq2 n  ⊢ (long)
  have w (a b s t) := m.Γ_swap_right a b (md s i.2) (md t j.1)
  --> w : ∀ (a b s t : ℕ), SpinOrbitals.Γ m a b (md s i.2) (md t j.1) = -SpinOrbitals.Γ m a b (md t j.1) (md s i.2)
  --> ⊢ (long)
  simp [inner_sub_left, inner_sub_right, m.G, dmd, g1, g2, s2, w]; ring
theorem cS (h : Pos (sq2 n) X) (z : ℕ → ℕ → ℝ) : 0 ≤ ∑ i ∈ sq2 n, ∑ j ∈ sq2 n, X i j * (dl i.2 j.2 * g1 m i.1 j.1 + g2 m i.1 j.2 i.2 j.1
    + z j.1 j.2 * g1 m i.1 i.2 + z i.1 i.2 * g1 m j.1 j.2 + z i.1 i.2 * z j.1 j.2) := by
  refine (h fun i => m.c (md 0 i.2) (m.a (md 0 i.1) m.Ψ) + m.c (md 1 i.2) (m.a (md 1 i.1) m.Ψ) + z i.1 i.2 • m.Ψ).trans_eq ?_
  --> ⊢ ∑ i ∈ sq2 n, ∑ j ∈ sq2 n, X i j * ⟪(m.c (md 0 i.2)) ((m.a (md 0 i.1)) m.Ψ) + (m.c (md 1 i.2)) ((m.a (md 1 i.1)) m.Ψ) + z i.1 i.2 • m.Ψ, (m.c (md 0 j.2)) ((m.a (md 0 j.1)) m.Ψ) + (m.c (md 1 j.2)) ((m.a (md 1 j.1)) m.Ψ) + z j.1 j.2 • m.Ψ⟫ = …
  refine sum_congr rfl fun i _ => sum_congr rfl fun j _ => ?_
  --> i : ℕ × ℕ;  x✝¹ : i ∈ sq2 n;  j : ℕ × ℕ;  x✝ : j ∈ sq2 n
  --> ⊢ X i j * ⟪(m.c (md 0 i.2)) ((m.a (md 0 i.1)) m.Ψ) + (m.c (md 1 i.2)) ((m.a (md 1 i.1)) m.Ψ) + z i.1 i.2 • m.Ψ, (m.c (md 0 j.2)) ((m.a (md 0 j.1)) m.Ψ) + (m.c (md 1 j.2)) ((m.a (md 1 j.1)) m.Ψ) + z j.1 j.2 • m.Ψ⟫ = X i j * (dl i.2 j.2 * g1 m i.1 j.1 + g2 m i.1 j.2 i.2 j.1 + z j.1 j.2 * g1 m i.1 i.2 + z i.1 i.2 * g1 m j.1 j.2 + z i.1 i.2 * z j.1 j.2)
  have w (a b s t) := m.Γ_swap_right a b (md s i.2) (md t j.1)
  --> w : ∀ (a b s t : ℕ), SpinOrbitals.Γ m a b (md s i.2) (md t j.1) = -SpinOrbitals.Γ m a b (md t j.1) (md s i.2)
  simp only [inner_add_left, inner_add_right, m.G, real_inner_smul_left, real_inner_smul_right, m.normal]
  rw [g1c m j.1]
  congr 1
  simp [m.adjoint, adj', SpinOrbitals.γ, dmd, g1, g2, s2, w]; ring
def Num (u : Fock) (k : ℝ) : Prop := m.total 0 u + m.total 1 u = k • u
theorem numΨ (h : up ≤ 8) : Num m m.Ψ 8 := by
  rw [Num, m.total_Ψ, m.total_Ψ, ← add_smul]; /-> ⊢ (↑(spinCount 8 up 0) + ↑(spinCount 8 up 1)) • m.Ψ = 8 • m.Ψ -/ simp [spinCount, h]
theorem d01 (p : ℕ) : SpinOrbitals.δ (p % 2) 1 = 1 - SpinOrbitals.δ (p % 2) 0 := by unfold SpinOrbitals.δ; grind
theorem numa {u k} (h : Num m u k) (p) : Num m (m.a p u) (k - 1) := by
  have := congrArg (m.a p) h; simp only [map_add, map_smul] at this
  --> this : (m.a p) ((m.total 0) u) + (m.a p) ((m.total 1) u) = k • (m.a p) u
  simp only [Num, m.total_a, d01]; /-> ⊢ (m.a p) ((m.total 0) u) - SpinOrbitals.δ (p % 2) 0 • (m.a p) u + ((m.a p) ((m.total 1) u) - (1 - SpinOrbitals.δ (p % 2) 0) • (m.a p) u) = (k - 1) • (m.a p) u -/ linear_combination (norm := module) this
theorem numc {u k} (h : Num m u k) (p) : Num m (m.c p u) (k + 1) := by
  have := congrArg (m.c p) h; simp only [map_add, map_smul] at this
  --> this : (m.c p) ((m.total 0) u) + (m.c p) ((m.total 1) u) = k • (m.c p) u
  simp only [Num, m.total_c, d01]; /-> ⊢ (m.c p) ((m.total 0) u) + SpinOrbitals.δ (p % 2) 0 • (m.c p) u + ((m.c p) ((m.total 1) u) + (1 - SpinOrbitals.δ (p % 2) 0) • (m.c p) u) = (k + 1) • (m.c p) u -/ linear_combination (norm := module) this
theorem nums {k} {u : ℕ → Fock} (h : ∀ i, Num m (u i) k) (s : Finset ℕ) (c : ℕ → ℝ) : Num m (∑ i ∈ s, c i • u i) k := by
  simp only [Num, map_sum, map_smul, ← sum_add_distrib, ← smul_add, smul_sum]
  --> ⊢ ∑ x ∈ s, c x • ((m.total 0) (u x) + (m.total 1) (u x)) = ∑ x ∈ s, k • c x • u x
  exact sum_congr rfl fun i _ => by rw [h i, smul_comm]
theorem numle {u k} (h : Num m u k) (n) : ∑ s ∈ range 2, ∑ r ∈ range n, ⟪m.a (md s r) u, m.a (md s r) u⟫ ≤ k * ⟪u, u⟫ := by
  rw [← real_inner_smul_right, ← h, inner_add_right, ← s2 fun s => ⟪u, m.total s u⟫]
  --> ⊢ ∑ s ∈ range 2, ∑ r ∈ range n, ⟪(m.a (md s r)) u, (m.a (md s r)) u⟫ ≤ ∑ s ∈ range 2, ⟪u, (m.total s) u⟫
  refine sum_le_sum fun s hs => ?_
  --> s : ℕ;  hs : s ∈ range 2  ⊢ ∑ r ∈ range n, ⟪(m.a (md s r)) u, (m.a (md s r)) u⟫ ≤ ⟪u, (m.total s) u⟫
  have := m.le_total s ((range n).image (md s)) u (by simp at hs; simp [md]; /-> hs : s ≤ 1  ⊢ ∀ a < n, s ≤ 1 -/ omega)
  --> this : ∑ p ∈ image (md s) (range n), ⟪(m.a p) u, (m.a p) u⟫ ≤ ⟪u, (m.total s) u⟫
  rwa [sum_image (by intro a _ b _; simp [md])] at this
theorem isum (n) (x : ℕ → ℝ) (u : ℕ → Fock) : ⟪∑ i ∈ range n, x i • u i, ∑ i ∈ range n, x i • u i⟫ = quad n (fun i j => ⟪u i, u j⟫) x := by
  simp only [sum_inner, quad]; simp only [inner_sum, real_inner_smul_left, real_inner_smul_right]
  --> ⊢ ∑ x_1 ∈ range n, ∑ x_2 ∈ range n, x x_2 * (x x_1 * ⟪u x_1, u x_2⟫) = ∑ x_1 ∈ range n, ∑ x_2 ∈ range n, x x_1 * ⟪u x_1, u x_2⟫ * x x_2
  exact sum_congr rfl fun _ _ => sum_congr rfl fun _ _ => by ring
theorem outs {k} {u : ℕ → Fock} (h : ∀ i, Num m (u i) k) {D} (hD : psd n D) : 0 ≤ ∑ p ∈ range n, ∑ q ∈ range n, D p q *
    (k * ⟪u p, u q⟫ - ∑ s ∈ range 2, ∑ r ∈ range n, ⟪m.a (md s r) (u p), m.a (md s r) (u q)⟫) := by
  refine psd_trace hD (fun x => ?_) fun i _ j _ => by simp only [real_inner_comm]
  --> x : ℕ → ℝ
  have := numle m (nums m h (range n) x) n
  --> this : ∑ s ∈ range 2, ∑ r ∈ range n, ⟪(m.a (md s r)) (∑ i ∈ range n, x i • u i), (m.a (md s r)) (∑ i ∈ range n, x i • u i)⟫ ≤ k * ⟪∑ i ∈ range n, x i • u i, ∑ i ∈ range n, x i • u i⟫
  simp only [map_sum, map_smul, isum] at this
  --> this : ∑ x_1 ∈ range 2, ∑ x_2 ∈ range n, quad n (fun i j => ⟪(m.a (md x_1 x_2)) (u i), (m.a (md x_1 x_2)) (u j)⟫) x ≤ k * quad n (fun i j => ⟪u i, u j⟫) x
  change 0 ≤ quad n _ x
  --> ⊢ 0 ≤ quad n (fun i j => k * ⟪u i, u j⟫ - …) x
  simpa only [quad_sub, quad_mul, quad_sum, sub_nonneg] using this
theorem cC (h : up ≤ 8) {D} (hD : psd n D) : 0 ≤ ∑ p ∈ range n, ∑ q ∈ range n, D p q * (7 * g1 m p q - ∑ r ∈ range n, g2 m p r q r) := by
  have k (s) := outs m (fun p => numa m (numΨ m h) (md s p)) hD
  --> k : ∀ (s : ℕ), 0 ≤ ∑ p ∈ range n, ∑ q ∈ range n, D p q * ((8 - 1) * ⟪(m.a (md s p)) m.Ψ, (m.a (md s q)) m.Ψ⟫ - ∑ s_1 ∈ range 2, ∑ r ∈ range n, ⟪(m.a (md s_1 r)) ((m.a (md s p)) m.Ψ), (m.a (md s_1 r)) ((m.a (md s q)) m.Ψ)⟫)
  refine (add_nonneg (k 0) (k 1)).trans_eq ?_
  --> ⊢ ∑ p ∈ range n, ∑ q ∈ range n, D p q * ((8 - 1) * ⟪(m.a (md 0 p)) m.Ψ, (m.a (md 0 q)) m.Ψ⟫ - ∑ s ∈ range 2, ∑ r ∈ range n, ⟪(m.a (md s r)) ((m.a (md 0 p)) m.Ψ), (m.a (md s r)) ((m.a (md 0 q)) m.Ψ)⟫) + ∑ p ∈ range n, ∑ q ∈ range n, D p q * ((8 - 1) * ⟪(m.a (md 1 p)) m.Ψ, (m.a (md 1 q)) m.Ψ⟫ - ∑ s ∈ range 2, ∑ r ∈ range n, ⟪(m.a (md s r)) ((m.a (md 1 p)) m.Ψ), (m.a (md s r)) ((m.a (md 1 q)) m.Ψ)⟫) = …
  simp only [← sum_add_distrib]; refine sum_congr rfl fun i _ => sum_congr rfl fun j _ => ?_
  --> i : ℕ;  x✝¹ : i ∈ range n;  j : ℕ;  x✝ : j ∈ range n
  --> ⊢ D i j * ((8 - 1) * ⟪(m.a (md 0 i)) m.Ψ, (m.a (md 0 j)) m.Ψ⟫ - ∑ s ∈ range 2, ∑ r ∈ range n, ⟪(m.a (md s r)) ((m.a (md 0 i)) m.Ψ), (m.a (md s r)) ((m.a (md 0 j)) m.Ψ)⟫) + D i j * ((8 - 1) * ⟪(m.a (md 1 i)) m.Ψ, (m.a (md 1 j)) m.Ψ⟫ - ∑ s ∈ range 2, ∑ r ∈ range n, ⟪(m.a (md s r)) ((m.a (md 1 i)) m.Ψ), (m.a (md s r)) ((m.a (md 1 j)) m.Ψ)⟫) = D i j * (7 * g1 m i j - ∑ r ∈ range n, g2 m i r j r)
  simp only [g1, g2, s2, SpinOrbitals.γ, SpinOrbitals.Γ, sum_add_distrib]; ring
theorem hole (r p q) : ⟪m.a r (m.c p m.Ψ), m.a r (m.c q m.Ψ)⟫ = SpinOrbitals.δ r p * (SpinOrbitals.δ r q - m.γ q r) - SpinOrbitals.δ r q * m.γ r p + SpinOrbitals.δ p q * m.γ r r - m.Γ q r p r := by
  simp only [m.ac, inner_sub_left, inner_sub_right, m.G, real_inner_smul_left, real_inner_smul_right, m.normal]
  --> ⊢ SpinOrbitals.δ r q * (SpinOrbitals.δ r p * 1) - SpinOrbitals.δ r q * ⟪(m.c p) ((m.a r) m.Ψ), m.Ψ⟫ - (SpinOrbitals.δ r p * ⟪m.Ψ, (m.c q) ((m.a r) m.Ψ)⟫ - (… - SpinOrbitals.Γ m r q r p)) = SpinOrbitals.δ r p * (SpinOrbitals.δ r q - SpinOrbitals.γ m q r) - SpinOrbitals.δ r q * SpinOrbitals.γ m r p + SpinOrbitals.δ p q * SpinOrbitals.γ m r r - SpinOrbitals.Γ m q r p r
  simp only [m.adjoint, adj', SpinOrbitals.γ, Gsw m r q]; /-> ⊢ … - SpinOrbitals.δ r q * ⟪(m.a r) m.Ψ, (m.a p) m.Ψ⟫ - (SpinOrbitals.δ r p * ⟪(m.a q) m.Ψ, (m.a r) m.Ψ⟫ - (SpinOrbitals.δ p q * ⟪(m.a r) m.Ψ, (m.a r) m.Ψ⟫ - SpinOrbitals.Γ m q r p r)) = SpinOrbitals.δ r p * (SpinOrbitals.δ r q - ⟪(m.a q) m.Ψ, (m.a r) m.Ψ⟫) - SpinOrbitals.δ r q * ⟪(m.a r) m.Ψ, (m.a p) m.Ψ⟫ + SpinOrbitals.δ p q * ⟪(m.a r) m.Ψ, (m.a r) m.Ψ⟫ - SpinOrbitals.Γ m q r p r -/ ring
theorem cH (h : up ≤ 8) {D} (hD : psd n D) : 0 ≤ ∑ p ∈ range n, ∑ q ∈ range n, D p q *
    (dl p q * (16 - 2 * ∑ r ∈ range n, g1 m r r) - 7 * g1 m p q + ∑ r ∈ range n, g2 m p r q r) := by
  have k (s) := outs m (fun p => numc m (numΨ m h) (md s p)) hD
  --> k : ∀ (s : ℕ), 0 ≤ ∑ p ∈ range n, ∑ q ∈ range n, D p q * ((8 + 1) * ⟪(m.c (md s p)) m.Ψ, (m.c (md s q)) m.Ψ⟫ - ∑ s_1 ∈ range 2, ∑ r ∈ range n, ⟪(m.a (md s_1 r)) ((m.c (md s p)) m.Ψ), (m.a (md s_1 r)) ((m.c (md s q)) m.Ψ)⟫)
  refine (add_nonneg (k 0) (k 1)).trans_eq ?_
  --> ⊢ ∑ p ∈ range n, ∑ q ∈ range n, D p q * ((8 + 1) * ⟪(m.c (md 0 p)) m.Ψ, (m.c (md 0 q)) m.Ψ⟫ - ∑ s ∈ range 2, ∑ r ∈ range n, ⟪(m.a (md s r)) ((m.c (md 0 p)) m.Ψ), (m.a (md s r)) ((m.c (md 0 q)) m.Ψ)⟫) + ∑ p ∈ range n, ∑ q ∈ range n, D p q * ((8 + 1) * ⟪(m.c (md 1 p)) m.Ψ, (m.c (md 1 q)) m.Ψ⟫ - ∑ s ∈ range 2, ∑ r ∈ range n, ⟪(m.a (md s r)) ((m.c (md 1 p)) m.Ψ), (m.a (md s r)) ((m.c (md 1 q)) m.Ψ)⟫) = …
  simp only [← sum_add_distrib]; refine sum_congr rfl fun i hi => sum_congr rfl fun j hj => ?_
  --> i : ℕ;  hi : i ∈ range n;  j : ℕ;  hj : j ∈ range n  ⊢ (long)
  have e (r) := g2c m i r j r
  --> e : ∀ (r : ℕ), g2 m i r j r = g2 m j r i r  ⊢ (long)
  have d (i) (hi : i ∈ range n) (f : ℕ → ℝ) : ∑ r ∈ range n, dl r i * f r = f i := by simp [dl, mem_range.1 hi]
  rw [g1c m i j]; simp only [e, hole, m.inner_c, m.normal]
  simp [g1, g2, s2, dmd, sum_add_distrib, d i hi, d j hj, ← mul_sum, -inner_self_eq_norm_sq_to_K, SpinOrbitals.γ]; ring
variable (M : ℕ)
def Bv (s t : ℕ) (u : Fock) : (ℕ × ℕ → ℝ) →ₗ[ℝ] Fock := ∑ i ∈ sq2 M, (LinearMap.proj i).smulRight (m.a (md t i.2) (m.a (md s i.1) u))
theorem Bv_ap (s t u H) : Bv m M s t u H = ∑ i ∈ sq2 M, H i • m.a (md t i.2) (m.a (md s i.1) u) := by simp [Bv]
def GB : LinearMap.BilinForm ℝ (ℕ × ℕ → ℝ) := ∑ s ∈ range 2, ∑ t ∈ range 2, (innerₗ Fock).compl₁₂ (Bv m M s t m.Ψ) (Bv m M s t m.Ψ)
theorem GB_ap (H K) : GB m M H K = ∑ s ∈ range 2, ∑ t ∈ range 2, ⟪Bv m M s t m.Ψ H, Bv m M s t m.Ψ K⟫ := by simp [GB]
theorem GB_eq (H K) : GB m M H K = ∑ i ∈ sq2 M, ∑ j ∈ sq2 M, H i * K j * g2 m i.1 i.2 j.1 j.2 := by
  simp only [GB_ap, Bv_ap, sum_inner, real_inner_smul_left]
  --> ⊢ ∑ x ∈ range 2, ∑ x_1 ∈ range 2, ∑ x_2 ∈ sq2 M, H x_2 * ⟪(m.a (md x_1 x_2.2)) ((m.a (md x x_2.1)) m.Ψ), ∑ i ∈ sq2 M, K i • (m.a (md x_1 i.2)) ((m.a (md x i.1)) m.Ψ)⟫ = …
  simp only [inner_sum, real_inner_smul_right, g2, SpinOrbitals.Γ, mul_sum, sum_comm (s := range 2) (t := sq2 M), mul_assoc]
theorem GB_sw (H K : ℕ × ℕ → ℝ) : GB m M (H ∘ Prod.swap) (K ∘ Prod.swap) = GB m M H K := by
  have e (f : ℕ × ℕ → ℝ) : ∑ i ∈ sq2 M, f i = ∑ i ∈ sq2 M, f i.swap := by rw [sum_product, sum_product_right]; /-> ⊢ ∑ x ∈ range M, ∑ y ∈ range M, f (x, y) = ∑ y ∈ range M, ∑ x ∈ range M, f (x, y).swap -/ rfl
  rw [GB_eq, GB_eq, e]; refine sum_congr rfl fun i _ => ?_
  --> i : ℕ × ℕ;  x✝ : i ∈ sq2 M
  --> ⊢ ∑ j ∈ sq2 M, (H ∘ Prod.swap) i.swap * (K ∘ Prod.swap) j * g2 m i.swap.1 i.swap.2 j.1 j.2 = ∑ j ∈ sq2 M, H i * K j * g2 m i.1 i.2 j.1 j.2
  rw [e]; /-> ⊢ ∑ i_1 ∈ sq2 M, (H ∘ Prod.swap) i.swap * (K ∘ Prod.swap) i_1.swap * g2 m i.swap.1 i.swap.2 i_1.swap.1 i_1.swap.2 = … -/ exact sum_congr rfl fun j _ => by rw [g2s]; /-> j : ℕ × ℕ;  x✝ : j ∈ sq2 M  ⊢ (H ∘ Prod.swap) i.swap * (K ∘ Prod.swap) j.swap * g2 m i.swap.2 i.swap.1 j.swap.2 j.swap.1 = H i * K j * g2 m i.1 i.2 j.1 j.2 -/ rfl
def Av (s : ℕ) (v : ℕ → ℝ) (u : Fock) : Fock := ∑ p ∈ range M, v p • m.a (md s p) u
def Cv (s : ℕ) (v : ℕ → ℝ) (u : Fock) : Fock := ∑ p ∈ range M, v p • m.c (md s p) u
theorem Av_n (v) : ∑ s ∈ range 2, ⟪Av m M s v m.Ψ, Av m M s v m.Ψ⟫ = quad M (g1 m) v := by
  simp only [Av, isum]; /-> ⊢ ∑ s ∈ range 2, quad M (fun i j => ⟪(m.a (md s i)) m.Ψ, (m.a (md s j)) m.Ψ⟫) v = quad M (g1 m) v -/ exact (quad_sum _ _ _).symm
theorem CC {s t} (hs : s < 2) (ht : t < 2) (v w x y) : ⟪Cv m M s v x, Cv m M t w y⟫ =
    (if s = t then (∑ p ∈ range M, v p * w p) * ⟪x, y⟫ else 0) - ⟪Av m M t w x, Av m M s v y⟫ := by
  rw [Av, Av, inner_sum, Cv, sum_inner]
  --> ⊢ ∑ i ∈ range M, ⟪v i • (m.c (md s i)) x, Cv m M t w y⟫ = … - ∑ i ∈ range M, ⟪∑ p ∈ range M, w p • (m.a (md t p)) x, v i • (m.a (md s i)) y⟫
  simp only [Cv, inner_sum, sum_inner, real_inner_smul_left, real_inner_smul_right, m.inner_c, dmd hs ht, mul_sub, sum_sub_distrib]
  --> ⊢ ∑ x_1 ∈ range M, ∑ x_2 ∈ range M, w x_2 * (v x_1 * ((if s = t then dl x_1 x_2 else 0) * ⟪x, y⟫)) - ∑ x_1 ∈ range M, ∑ x_2 ∈ range M, w x_2 * (v x_1 * ⟪(m.a (md t x_2)) x, (m.a (md s x_1)) y⟫) = … - ∑ x_1 ∈ range M, ∑ x_2 ∈ range M, v x_1 * (w x_2 * ⟪(m.a (md t x_2)) x, (m.a (md s x_1)) y⟫)
  congr 1
  --> ⊢ … = if s = t then (∑ p ∈ range M, v p * w p) * ⟪x, y⟫ else 0
  · split_ifs <;> simp +contextual [dl, sum_mul, mul_assoc, mul_left_comm, -mem_range]
  --> ⊢ ∑ x_1 ∈ range M, ∑ x_2 ∈ range M, w x_2 * (v x_1 * ⟪(m.a (md t x_2)) x, (m.a (md s x_1)) y⟫) = ∑ x_1 ∈ range M, ∑ x_2 ∈ range M, v x_1 * (w x_2 * ⟪(m.a (md t x_2)) x, (m.a (md s x_1)) y⟫)
  · simp only [mul_left_comm]
theorem AB (r v s t H u) : Av m M r v (Bv m M s t u H) = Bv m M s t (Av m M r v u) H := by
  simp only [Av, Bv_ap, map_sum, map_smul, smul_sum]; rw [sum_comm]
  --> ⊢ ∑ y ∈ sq2 M, ∑ x ∈ range M, v x • H y • (m.a (md r x)) ((m.a (md t y.2)) ((m.a (md s y.1)) u)) = ∑ x ∈ sq2 M, ∑ x_1 ∈ range M, H x • v x_1 • (m.a (md t x.2)) ((m.a (md s x.1)) ((m.a (md r x_1)) u))
  refine sum_congr rfl fun i _ => sum_congr rfl fun p _ => ?_
  --> i : ℕ × ℕ;  x✝¹ : i ∈ sq2 M;  p : ℕ;  x✝ : p ∈ range M
  --> ⊢ v p • H i • (m.a (md r p)) ((m.a (md t i.2)) ((m.a (md s i.1)) u)) = H i • v p • (m.a (md t i.2)) ((m.a (md s i.1)) ((m.a (md r p)) u))
  rw [m.aa (md r p), m.aa (md r p), map_neg, neg_neg, smul_comm]
theorem AC (s t v w y) : ⟪Av m M s v m.Ψ, Cv m M t w y⟫ = ⟪Bv m M s t m.Ψ fun i => v i.1 * w i.2, y⟫ := by
  simp only [Av, Bv_ap, sum_inner, sum_product, real_inner_smul_left]
  --> ⊢ ∑ x ∈ range M, v x * ⟪(m.a (md s x)) m.Ψ, Cv m M t w y⟫ = ∑ x ∈ range M, ∑ x_1 ∈ range M, v x * w x_1 * ⟪(m.a (md t x_1)) ((m.a (md s x)) m.Ψ), y⟫
  simp only [Cv, inner_sum, real_inner_smul_right, adj', mul_sum, mul_assoc]
variable {M}
theorem B42 {χ : ℕ → ℕ × ℕ → ℝ} (hχ : psd n fun I J => dl I J - ∑ i ∈ sq2 M, χ I i * χ J i) {u} (h : Num m u (8 - 1)) :
    ∑ s ∈ range 2, ∑ t ∈ range 2, ∑ I ∈ range n, ⟪Bv m M s t u (χ I), Bv m M s t u (χ I)⟫ ≤ 42 * ⟪u, u⟫ := by
  simp only [Bv_ap]
  --> ⊢ ∑ x ∈ range 2, ∑ x_1 ∈ range 2, ∑ x_2 ∈ range n, ⟪∑ i ∈ sq2 M, χ x_2 i • (m.a (md x_1 i.2)) ((m.a (md x i.1)) u), ∑ i ∈ sq2 M, χ x_2 i • (m.a (md x_1 i.2)) ((m.a (md x i.1)) u)⟫ ≤ 42 * ⟪u, u⟫
  refine (sum_le_sum fun s _ => sum_le_sum fun t _ => bess _ n χ hχ _).trans ?_
  --> ⊢ ∑ i ∈ range 2, ∑ i_1 ∈ range 2, ∑ i_2 ∈ sq2 M, ⟪(m.a (md i_1 i_2.2)) ((m.a (md i i_2.1)) u), (m.a (md i_1 i_2.2)) ((m.a (md i i_2.1)) u)⟫ ≤ 42 * ⟪u, u⟫
  have a := sum_le_sum (s := range 2) fun s _ => sum_le_sum (s := range M) fun p _ => numle m (numa m h (md s p)) M
  --> a : ∑ i ∈ range 2, ∑ i_1 ∈ range M, ∑ s ∈ range 2, ∑ r ∈ range M, ⟪(m.a (md s r)) ((m.a (md i i_1)) u), (m.a (md s r)) ((m.a (md i i_1)) u)⟫ ≤ ∑ i ∈ range 2, ∑ i_1 ∈ range M, (8 - 1 - 1) * ⟪(m.a (md i i_1)) u, (m.a (md i i_1)) u⟫
  have b := numle m h M
  --> b : ∑ s ∈ range 2, ∑ r ∈ range M, ⟪(m.a (md s r)) u, (m.a (md s r)) u⟫ ≤ (8 - 1) * ⟪u, u⟫
  simp only [s2, sum_product, sum_add_distrib, ← mul_sum] at *
  --> hχ : psd n fun I J => dl I J - ∑ x ∈ range M, ∑ y ∈ range M, χ I (x, y) * χ J (x, y)
  --> b : ∑ r ∈ range M, ⟪(m.a (md 0 r)) u, (m.a (md 0 r)) u⟫ + ∑ r ∈ range M, ⟪(m.a (md 1 r)) u, (m.a (md 1 r)) u⟫ ≤ (8 - 1) * ⟪u, u⟫
  --> ⊢ (long)
  linarith
theorem gem (h : up ≤ 8) {χ : ℕ → ℕ × ℕ → ℝ} (hχ : psd n fun I J => dl I J - ∑ i ∈ sq2 M, χ I i * χ J i) (ξ : ℕ → ℝ) (η : ℕ → ℕ → ℝ) :
    0 ≤ quad M (g1 m) ξ + 2 * ∑ I ∈ range n, GB m M (fun i => ξ i.1 * η I i.2) (χ I) +
      ∑ I ∈ range n, ∑ J ∈ range n, (∑ p ∈ range M, η I p * η J p) * GB m M (χ I) (χ J) + 42 * ∑ I ∈ range n, quad M (g1 m) (η I) := by
  let S := range 2 ×ˢ range n
  have k (s) : 0 ≤ ⟪Av m M s ξ m.Ψ, Av m M s ξ m.Ψ⟫ + 2 * ∑ i ∈ S, ⟪Bv m M s i.1 m.Ψ fun x => ξ x.1 * η i.2 x.2, Bv m M s i.1 m.Ψ (χ i.2)⟫ +
      ∑ i ∈ S, ∑ j ∈ S, (if i.1 = j.1 then (∑ p ∈ range M, η i.2 p * η j.2 p) * ⟪Bv m M s i.1 m.Ψ (χ i.2), Bv m M s j.1 m.Ψ (χ j.2)⟫ else 0) +
      ∑ j ∈ S, ∑ i ∈ S, ⟪Bv m M s i.1 (Av m M j.1 (η j.2) m.Ψ) (χ i.2), Bv m M s i.1 (Av m M j.1 (η j.2) m.Ψ) (χ i.2)⟫ := by
    have a := real_inner_self_nonneg (x := Av m M s ξ m.Ψ + ∑ i ∈ S, Cv m M i.1 (η i.2) (Bv m M s i.1 m.Ψ (χ i.2)))
    --> a : 0 ≤ ⟪Av m M s ξ m.Ψ + ∑ i ∈ S, Cv m M i.1 (η i.2) ((Bv m M s i.1 m.Ψ) (χ i.2)), Av m M s ξ m.Ψ + ∑ i ∈ S, Cv m M i.1 (η i.2) ((Bv m M s i.1 m.Ψ) (χ i.2))⟫
    have b (W : ℕ × ℕ → ℕ × ℕ → Fock) : 0 ≤ ∑ i ∈ S, ∑ j ∈ S, ⟪W j i, W i j⟫ + ∑ j ∈ S, ∑ i ∈ S, ⟪W j i, W j i⟫ * 1 := by
      have : 0 ≤ ∑ i ∈ S, ∑ j ∈ S, ⟪W j i + W i j, W j i + W i j⟫ := sum_nonneg fun _ _ => sum_nonneg fun _ _ => real_inner_self_nonneg
      simp only [real_inner_add_add_self, sum_add_distrib, ← mul_sum] at this
      --> this : 0 ≤ ∑ x ∈ S, ∑ x_1 ∈ S, ⟪W x_1 x, W x_1 x⟫ + 2 * ∑ i ∈ S, ∑ i_1 ∈ S, ⟪W i_1 i, W i i_1⟫ + ∑ x ∈ S, ∑ x_1 ∈ S, ⟪W x x_1, W x x_1⟫
      rw [sum_comm (f := fun i j => ⟪W j i, W j i⟫)] at this; simp only [mul_one]; /-> this : 0 ≤ ∑ y ∈ S, ∑ x ∈ S, ⟪W y x, W y x⟫ + … + …  ⊢ 0 ≤ ∑ i ∈ S, ∑ j ∈ S, ⟪W j i, W i j⟫ + ∑ x ∈ S, ∑ x_1 ∈ S, ⟪W x x_1, W x x_1⟫ -/ linarith
    have b := b fun j i => Bv m M s i.1 (Av m M j.1 (η j.2) m.Ψ) (χ i.2)
    --> b : 0 ≤ ∑ i ∈ S, ∑ j ∈ S, ⟪(Bv m M s i.1 (Av m M j.1 (η j.2) m.Ψ)) (χ i.2), (Bv m M s j.1 (Av m M i.1 (η i.2) m.Ψ)) (χ j.2)⟫ + ∑ j ∈ S, ∑ i ∈ S, ⟪(Bv m M s i.1 (Av m M j.1 (η j.2) m.Ψ)) (χ i.2), (Bv m M s i.1 (Av m M j.1 (η j.2) m.Ψ)) (χ i.2)⟫ * 1
    rw [real_inner_add_add_self, sum_inner] at a
    --> a : 0 ≤ ⟪Av m M s ξ m.Ψ, Av m M s ξ m.Ψ⟫ + 2 * ⟪Av m M s ξ m.Ψ, …⟫ + ∑ i ∈ S, ⟪…, ∑ i ∈ S, Cv m M i.1 (η i.2) ((Bv m M s i.1 m.Ψ) (χ i.2))⟫
    simp only [inner_sum, AC] at a
    --> a : 0 ≤ ⟪Av m M s ξ m.Ψ, Av m M s ξ m.Ψ⟫ + 2 * ∑ x ∈ S, ⟪(Bv m M s x.1 m.Ψ) fun i => ξ i.1 * η x.2 i.2, (Bv m M s x.1 m.Ψ) (χ x.2)⟫ + ∑ x ∈ S, ∑ i ∈ S, ⟪Cv m M x.1 (η x.2) ((Bv m M s x.1 m.Ψ) (χ x.2)), …⟫
    have l (i) (hi : i ∈ S) : i.1 < 2 := mem_range.1 (mem_product.1 hi).1
    rw [sum_congr rfl fun i hi => sum_congr rfl fun j hj => CC m M (l i hi) (l j hj) _ _ _ _] at a
    --> a : 0 ≤ … + ∑ i ∈ S, ∑ j ∈ S, ((if i.1 = j.1 then (∑ p ∈ range M, η i.2 p * η j.2 p) * ⟪(Bv m M s i.1 m.Ψ) (χ i.2), (Bv m M s j.1 m.Ψ) (χ j.2)⟫ else 0) - ⟪Av m M j.1 (η j.2) ((Bv m M s i.1 m.Ψ) (χ i.2)), Av m M i.1 (η i.2) ((Bv m M s j.1 m.Ψ) (χ j.2))⟫)
    simp only [sum_sub_distrib, AB, mul_one] at a b
    --> a : 0 ≤ … + ((∑ x ∈ S, ∑ x_1 ∈ S, if x.1 = x_1.1 then (∑ p ∈ range M, η x.2 p * η x_1.2 p) * ⟪(Bv m M s x.1 m.Ψ) (χ x.2), (Bv m M s x_1.1 m.Ψ) (χ x_1.2)⟫ else 0) - ∑ x ∈ S, ∑ x_1 ∈ S, ⟪(Bv m M s x.1 (Av m M x_1.1 (η x_1.2) m.Ψ)) (χ x.2), (Bv m M s x_1.1 (Av m M x.1 (η x.2) m.Ψ)) (χ x_1.2)⟫)
    --> b : 0 ≤ … + ∑ x ∈ S, ∑ x_1 ∈ S, ⟪(Bv m M s x_1.1 (Av m M x.1 (η x.2) m.Ψ)) (χ x_1.2), (Bv m M s x_1.1 (Av m M x.1 (η x.2) m.Ψ)) (χ x_1.2)⟫
    linarith
  have c := sum_le_sum (s := S) fun j _ => B42 m hχ (u := Av m M j.1 (η j.2) m.Ψ) (nums m (fun p => numa m (numΨ m h) _) _ _)
  --> c : ∑ i ∈ S, ∑ s ∈ range 2, ∑ t ∈ range 2, ∑ I ∈ range n, ⟪(Bv m M s t (Av m M i.1 (η i.2) m.Ψ)) (χ I), (Bv m M s t (Av m M i.1 (η i.2) m.Ψ)) (χ I)⟫ ≤ ∑ i ∈ S, 42 * ⟪Av m M i.1 (η i.2) m.Ψ, Av m M i.1 (η i.2) m.Ψ⟫
  have k0 := k 0; have k1 := k 1
  --> k0 : 0 ≤ (⟪Av m M 0 ξ m.Ψ, Av m M 0 ξ m.Ψ⟫ + 2 * ∑ i ∈ S, ⟪(Bv m M 0 i.1 m.Ψ) fun x => ξ x.1 * η i.2 x.2, (Bv m M 0 i.1 m.Ψ) (χ i.2)⟫ + ∑ i ∈ S, ∑ j ∈ S, if i.1 = j.1 then (∑ p ∈ range M, η i.2 p * η j.2 p) * ⟪(Bv m M 0 i.1 m.Ψ) (χ i.2), (Bv m M 0 j.1 m.Ψ) (χ j.2)⟫ else 0) + ∑ j ∈ S, ∑ i ∈ S, ⟪(Bv m M 0 i.1 (Av m M j.1 (η j.2) m.Ψ)) (χ i.2), (Bv m M 0 i.1 (Av m M j.1 (η j.2) m.Ψ)) (χ i.2)⟫
  --> k1 : 0 ≤ (⟪Av m M 1 ξ m.Ψ, Av m M 1 ξ m.Ψ⟫ + 2 * ∑ i ∈ S, ⟪(Bv m M 1 i.1 m.Ψ) fun x => ξ x.1 * η i.2 x.2, (Bv m M 1 i.1 m.Ψ) (χ i.2)⟫ + ∑ i ∈ S, ∑ j ∈ S, if i.1 = j.1 then (∑ p ∈ range M, η i.2 p * η j.2 p) * ⟪(Bv m M 1 i.1 m.Ψ) (χ i.2), (Bv m M 1 j.1 m.Ψ) (χ j.2)⟫ else 0) + ∑ j ∈ S, ∑ i ∈ S, ⟪(Bv m M 1 i.1 (Av m M j.1 (η j.2) m.Ψ)) (χ i.2), (Bv m M 1 i.1 (Av m M j.1 (η j.2) m.Ψ)) (χ i.2)⟫
  simp only [S, ← Av_n, GB_ap, sum_product, s2, sum_add_distrib, ← mul_sum, mul_add, if_true, zero_ne_one, one_ne_zero, if_false, sum_const_zero] at c k0 k1 ⊢
  linarith
end FK
end
end

-- Module NR
section
section
open Numerics
theorem Hg_eq (s t u v k g n : ℕ) : Hg s t u v k g n = Hg_d s t u v k g n := by
  unfold Hg Hg_t
  --> ⊢ (have x := hq (ho s t) (ho u v); if hz x 0 = s ∧ hz x 1 = t ∧ hz x 2 = u ∧ hz x 3 = v then Hg_d (hz x 0) (hz x 1) (hz x 2) (hz x 3) k g n else Hg_d s t u v k g n) = Hg_d s t u v k g n
  exact memo4 (fun s t u v => Hg_d s t u v k g n)
theorem ReA_eq (x y : ℕ) : ReA x y = ReA_d x y := by
  unfold ReA ReA_t
  --> ⊢ (have i := x; have j := if x ≤ y then y - x else y + Re0 - x; if i = x ∧ (if i + j < Re0 then i + j else i + j - Re0) = y then ReA_d i (if i + j < Re0 then i + j else i + j - Re0) else ReA_d x y) = ReA_d x y
  exact memo2 (fun x y => ReA_d x y)
theorem ReB_eq (x y : ℕ) : ReB x y = ReB_d x y := by
  unfold ReB ReB_t
  --> ⊢ (have i := x - Re0; have j := if x ≤ y then y - x else y + (REn - Re0) - x; if Re0 + i = x ∧ (if Re0 + i + j < REn then Re0 + i + j else Re0 + i + j - (REn - Re0)) = y then ReB_d (Re0 + i) (if Re0 + i + j < REn then Re0 + i + j else Re0 + i + j - (REn - Re0)) else ReB_d x y) = ReB_d x y
  exact memo2 (fun x y => ReB_d x y)
theorem Ree_eq (x y : ℕ) : Ree x y = Ree_d x y := by
  rw [Ree, ReA_eq, ReB_eq, ReA_d, ReB_d, Ree_d, ite_self]
theorem Rhf1_eq (a b c p : ℕ) : Rhf1 a b c p = Rhf1_d a b c p := by
  unfold Rhf1 Rhf1_t
  --> ⊢ (have x := RAx a b; have y := Rry c p; if RAa x = a ∧ RAb x = b ∧ Rra (RAc x) y = c ∧ Rrb (RAc x) y = p then Rhf1_d (RAa x) (RAb x) (Rra (RAc x) y) (Rrb (RAc x) y) else Rhf1_d a b c p) = Rhf1_d a b c p
  exact memo4 (fun a b c p => Rhf1_d a b c p)
theorem Rhf2_eq (a b p q : ℕ) : Rhf2 a b p q = Rhf2_d a b p q := by
  unfold Rhf2 Rhf2_t
  --> ⊢ (have x := RAx a b; have y := Rsy p q; if RAa x = a ∧ RAb x = b ∧ Rsa (RAc x) y = p ∧ Rsb (RAc x) y = q then Rhf2_d (RAa x) (RAb x) (Rsa (RAc x) y) (Rsb (RAc x) y) else Rhf2_d a b p q) = Rhf2_d a b p q
  exact memo4 (fun a b p q => Rhf2_d a b p q)
theorem Rmo1_eq (a b c p : ℕ) : Rmo1 a b c p = Rmo1_d a b c p := by
  unfold Rmo1 Rmo1_t
  --> ⊢ (have x := RBx a b; have y := Rry c p; if RBa x = a ∧ RBb x = b ∧ Rra (RBc x) y = c ∧ Rrb (RBc x) y = p then Rmo1_d (RBa x) (RBb x) (Rra (RBc x) y) (Rrb (RBc x) y) else Rmo1_d a b c p) = Rmo1_d a b c p
  exact memo4 (fun a b c p => Rmo1_d a b c p)
theorem Rmo2_eq (a b p q : ℕ) : Rmo2 a b p q = Rmo2_d a b p q := by
  unfold Rmo2 Rmo2_t
  --> ⊢ (have x := RBx a b; have y := Rsy p q; if RBa x = a ∧ RBb x = b ∧ Rsa (RBc x) y = p ∧ Rsb (RBc x) y = q then Rmo2_d (RBa x) (RBb x) (Rsa (RBc x) y) (Rsb (RBc x) y) else Rmo2_d a b p q) = Rmo2_d a b p q
  exact memo4 (fun a b p q => Rmo2_d a b p q)
end
end

-- Module IR
section
noncomputable section
open QM Finset Numerics

def Rk (y : Config 2) : ℝ := ∑ g ∈ range nK, rc g * Real.exp (-rg g * ‖y 0 - y 1‖ ^ 2)
theorem rg_pos (g) : 0 ≤ rg g := abs_nonneg _
theorem wg (g) : Weight fun y : Config 2 => Real.exp (-rg g * ‖y 0 - y 1‖ ^ 2) := by
  have := rg_pos g; /-> this : 0 ≤ rg g -/ fun_prop (disch := positivity)
theorem wR : Weight Rk := by
  unfold Rk; /-> ⊢ Weight fun y => ∑ g ∈ range nK, rc g * Real.exp (-rg g * ‖y 0 - y 1‖ ^ 2) -/ exact Weight.sum _ fun g _ => (wg g).const_mul _
theorem Rk_sw (y) : Rk (sw y) = Rk y := by simp [Rk, norm_sub_rev]
theorem sum3f (A B C : Finset ℕ) (a b c x y z : ℕ → ℝ) :
    ∑ i ∈ A, a i * ∑ j ∈ B, b j * ∑ k ∈ C, c k * (x i * y j * z k) = (∑ i ∈ A, a i * x i) * (∑ i ∈ B, b i * y i) * ∑ i ∈ C, c i * z i := by
  rw [mul_assoc, sum_mul_sum B, sum_mul]; simp only [mul_sum]
  --> ⊢ ∑ x_1 ∈ A, ∑ x_2 ∈ B, ∑ i ∈ C, a x_1 * (b x_2 * (c i * (x x_1 * y x_2 * z i))) = ∑ x_1 ∈ A, ∑ x_2 ∈ B, ∑ i ∈ C, a x_1 * x x_1 * (b x_2 * y x_2 * (c i * z i))
  exact sum_congr rfl fun _ _ => sum_congr rfl fun _ _ => sum_congr rfl fun _ _ => by ring
theorem ite_sg (b : ℕ) (x : ℝ) : (if b % 2 = 0 then x else -x) = (-1) ^ b * x := by
  rw [neg_one_pow_eq_pow_mod_two]; rcases Nat.mod_two_eq_zero_or_one b with h | h <;> simp [h]
theorem hh (s t u v g a b c i j k) : ∫ x, ∫ y, hermiteGauss (se s + se t) ![a, b, c] (PC s t - x) *
    hermiteGauss (se u + se v) ![i, j, k] (PC u v - y) * Real.exp (-rg g * ‖x - y‖ ^ 2) =
    ((-1) ^ i * Hg s t u v 0 g (a + i)) * ((-1) ^ j * Hg s t u v 1 g (b + j)) * ((-1) ^ k * Hg s t u v 2 g (c + k)) := by
  have := rg_pos g; have p := sp_pos s t; have q := sp_pos u v
  --> this : 0 ≤ rg g;  p : 0 < se s + se t;  q : 0 < se u + se v
  rw [hermiteGauss_interaction (K := fun x => Real.exp (-rg g * ‖x‖ ^ 2)) p q (by fun_prop (disch := positivity)),
    hermiteGauss_gaussian (by positivity) this]
  --> ⊢ (-1) ^ (![i, j, k] 0 + ![i, j, k] 1 + ![i, j, k] 2) * √(Real.pi / (se s + se t + (se u + se v))) ^ 3 * (√(Real.pi / ((se s + se t) * (se u + se v) / (se s + se t + (se u + se v)) + rg g)) ^ 3 * hermiteGauss ((se s + se t) * (se u + se v) / (se s + se t + (se u + se v)) * rg g / ((se s + se t) * (se u + se v) / (se s + se t + (se u + se v)) + rg g)) (![a, b, c] + ![i, j, k]) (PC s t - PC u v)) = …
  simp only [Hg_eq, Hg_d, sp, hermiteGauss, nsq, Fin.prod_univ_three]
  generalize se s + se t = p; generalize se u + se v = q
  --> p q : ℝ  ⊢ (long)
  generalize p * q / (p + q) = m; generalize m * rg g / (m + rg g) = w
  --> m w : ℝ  ⊢ (long)
  simp [PC_ap, mul_add, Real.exp_add, -Real.sqrt_div, -Real.sqrt_div']
  ring
theorem Lg_val (a b c d g) : EI (wg g) (pr a) (pr b) (pr c) (pr d) =
    ∏ k ∈ range 3, L1 (bs a) (bl a k) (bs b) (bl b k) (bs c) (bl c k) (bs d) (bl d k) k g := by
  have := rg_pos g
  --> this : 0 ≤ rg g
  rw [EI_iter]
  --> ⊢ ∫ (x : Space) (y : Space), ↑(pr a) x * ↑(pr b) x * (↑(pr c) y * ↑(pr d) y) * Real.exp (-rg g * ‖![x, y] 0 - ![x, y] 1‖ ^ 2) = …
  refine (gto_interaction (V := fun x => Real.exp (-rg g * ‖x‖ ^ 2)) (sp_pos _ _) (sp_pos _ _) (by fun_prop (disch := positivity))).trans ?_
  simp only [hS_eq, ← PC.eq_1, hh, sum3f, L1, ite_sg, prod_range_succ, prod_range_zero, one_mul]
  rfl
theorem Ls_val (a b c d) : Ls a b c d = EI wR (pr a) (pr b) (pr c) (pr d) := by
  simp only [Ls, ← Lg_val, EI, PB_ap, Rk, sum_mul, mul_assoc (rc _), ← integral_const_mul]
  --> ⊢ ∑ x ∈ range nK, ∫ (a_1 : Config 2), rc x * (Real.exp (-rg x * ‖a_1 0 - a_1 1‖ ^ 2) * (↑((tp (pr a)) (pr c)) a_1 * ↑((tp (pr b)) (pr d)) a_1)) = ∫ (x : Config 2), ∑ x_1 ∈ range nK, rc x_1 * (Real.exp (-rg x_1 * ‖x 0 - x 1‖ ^ 2) * (↑((tp (pr a)) (pr c)) x * ↑((tp (pr b)) (pr d)) x))
  exact (integral_finsetSum _ fun g _ => (PB_int (wg g) _ _).const_mul _).symm
theorem Lf_val (a b c d) : Lf a b c d = Ls a b c d := by
  simp only [Lf]; split_ifs with h
  --> h : Lk (tx (Li a b c d 0)) a b 0 = 1 ∧ Lk (ty (Li a b c d 0)) c d 0 = 1 ∧ Lk (tx (Li a b c d 1)) a b 1 = 1 ∧ Lk (ty (Li a b c d 1)) c d 1 = 1 ∧ Lk (tx (Li a b c d 2)) a b 2 = 1 ∧ Lk (ty (Li a b c d 2)) c d 2 = 1
  --> ⊢ ∑ g ∈ range nK, Lt 0 (Li a b c d 0) g * Lt 1 (Li a b c d 1) g * Lt 2 (Li a b c d 2) g = Ls a b c d
  · simp [Lk] at h
    refine sum_congr rfl fun g _ => ?_
    --> g : ℕ;  x✝ : g ∈ range nK
    --> ⊢ … = rc g * ∏ k ∈ range 3, L1 (bs a) (bl a k) (bs b) (bl b k) (bs c) (bl c k) (bs d) (bl d k) k g
    simp [Lt, h, prod_range_succ, mul_assoc]
  --> h : ¬(Lk (tx (Li a b c d 0)) a b 0 = 1 ∧ Lk (ty (Li a b c d 0)) c d 0 = 1 ∧ Lk (tx (Li a b c d 1)) a b 1 = 1 ∧ Lk (ty (Li a b c d 1)) c d 1 = 1 ∧ Lk (tx (Li a b c d 2)) a b 2 = 1 ∧ Lk (ty (Li a b c d 2)) c d 2 = 1)
  --> ⊢ Ls a b c d = Ls a b c d
  · rfl
theorem Red_val (a b c d) : Red a b c d = EI wR (pr a) (pr b) (pr c) (pr d) := by
  have h1 (a b c d) : Lg a b c d = EI wR (pr a) (pr b) (pr c) (pr d) := by
    simp only [Lg, Lf_val, Ls_val]; /-> ⊢ (if ho (bs c) (bs d) ≤ ho (bs a) (bs b) then EI wR (pr a) (pr b) (pr c) (pr d) else EI wR (pr c) (pr d) (pr a) (pr b)) = EI wR (pr a) (pr b) (pr c) (pr d) -/ rw [EI_sw wR Rk_sw (pr c), ite_self]
  have h2 (a b c d) : Lh a b c d = EI wR (pr a) (pr b) (pr c) (pr d) := by
    rw [Lh, h1, h1, EI_34 wR _ _ (pr d), ite_self]
  rw [Red, h2, h2, EI_12 wR (pr b), ite_self]

def Rφ (p : ℕ) : R1 := ∑ a ∈ range nN, RC p a • pr a
theorem Rφ_win (p) : ∑ d ∈ range (Rln p), RC p (Rlo p + d) • pr (Rlo p + d) = Rφ p :=
  sum_window (fun a => RC p a • pr a) (by unfold Rln Rlo; omega) fun a _ h => by rw [RC, if_neg h, zero_smul]
theorem Rer_val (a b c d) : Rer a b c d = EI wR (pr a) (pr b) (pr c) (pr d) := by
  have sy (x y) : Ree_d x y = Ree_d y x := by simp only [Ree_d, Red_val]; /-> ⊢ EI wR (pr (REa x)) (pr (REb x)) (pr (REa y)) (pr (REb y)) = EI wR (pr (REa y)) (pr (REb y)) (pr (REa x)) (pr (REb x)) -/ exact EI_sw wR Rk_sw ..
  have k (x y) (l : x ≤ y) (h : y < REn ∧ (y < Re0 ∨ Re0 ≤ x)) : (if y < Re0 then (if y - x < Rw0 then ReA_t x (y - x) else ReA_t y (Re0 - (y - x)))
      else if y - x < Rw1 then ReB_t (x - Re0) (y - x) else ReB_t (y - Re0) (REn - Re0 - (y - x))) = Ree_d x y := by
    simp only [ReA_t, ReB_t, ReA_d, ReB_d, ← Ree_d.eq_1]
    split_ifs <;> first | exact congrArg₂ Ree_d (by omega) (by omega) | exact (sy _ _).trans (congrArg₂ Ree_d (by omega) (by omega))
  have v (a b) (h : REy a b < REn) : REa (REy a b) = max a b ∧ REb (REy a b) = min a b := by
    unfold REy at h ⊢; split_ifs at h ⊢ with e
    --> e : REa (REx a b) = max a b ∧ REb (REx a b) = min a b;  h : REx a b < REn
    --> ⊢ REa (REx a b) = max a b ∧ REb (REx a b) = min a b
    · exact e
    --> e : ¬(REa (REx a b) = max a b ∧ REb (REx a b) = min a b);  h : REn < REn
    --> ⊢ REa REn = max a b ∧ REb REn = min a b
    · omega
  simp only [Rer]; rw [ite_eq_iff']; refine ⟨fun h => ?_, fun _ => Red_val ..⟩
  --> h : max (REy a b) (REy c d) < REn ∧ (max (REy a b) (REy c d) < Re0 ∨ Re0 ≤ min (REy a b) (REy c d))
  --> ⊢ (long)
  rw [k _ _ min_le_max h]
  --> ⊢ Ree_d (min (REy a b) (REy c d)) (max (REy a b) (REy c d)) = EI wR (pr a) (pr b) (pr c) (pr d)
  have e (x y) : Ree_d (min x y) (max x y) = Ree_d x y := by rcases le_total x y with l | l <;> simp [l, sy y x]
  rw [e, Ree_d, Red_val]; simp only [v a b (by omega), v c d (by omega)]; /-> ⊢ EI wR (pr (max a b)) (pr (min a b)) (pr (max c d)) (pr (min c d)) = EI wR (pr a) (pr b) (pr c) (pr d) -/ exact EI_mm wR pr pr a b c d
theorem Rhf_val (p q a b) : Rhf p q a b = EI wR (Rφ p) (Rφ q) (pr a) (pr b) := by
  simp only [Rhf, Rhf2_eq, Rhf2_d, Rhf1_eq, Rhf1_d, Rer_val, EI_4, EI_3, Rφ_win]
  --> ⊢ EI wR (pr (max a b)) (pr (min a b)) (Rφ (max p q)) (Rφ (min p q)) = EI wR (Rφ p) (Rφ q) (pr a) (pr b)
  rw [EI_sw wR Rk_sw]; /-> ⊢ EI wR (Rφ (max p q)) (Rφ (min p q)) (pr (max a b)) (pr (min a b)) = EI wR (Rφ p) (Rφ q) (pr a) (pr b) -/ exact EI_mm wR Rφ pr p q a b
theorem Rmo_val (p q a b) : Rmo p q a b = EI wR (Rφ p) (Rφ q) (Rφ a) (Rφ b) := by
  simp only [Rmo, Rmo2_eq, Rmo2_d, Rmo1_eq, Rmo1_d, Rhf_val, EI_4, EI_3, Rφ_win]
  --> ⊢ EI wR (Rφ (max a b)) (Rφ (min a b)) (Rφ (max p q)) (Rφ (min p q)) = EI wR (Rφ p) (Rφ q) (Rφ a) (Rφ b)
  rw [EI_sw wR Rk_sw]; /-> ⊢ EI wR (Rφ (max p q)) (Rφ (min p q)) (Rφ (max a b)) (Rφ (min a b)) = EI wR (Rφ p) (Rφ q) (Rφ a) (Rφ b) -/ exact EI_mm wR Rφ Rφ p q a b
end
end

-- Module NS
def NS.Facts : Prop :=
  ((∀ «b» : ℕ, «b» < (4 : ℕ) → (∀ «c» : ℕ, «c» < (2 : ℕ) → (Numerics.psd (Numerics.«xn» (((2 : ℕ) * «b») + «c»)) fun «i» «j» : ℕ => (Numerics.«Xb» (((2 : ℕ) * «b») + «c») «i» «j»)))) ∧ (∀ «b» : ℕ, «b» < (8 : ℕ) → (∀ «p» : ℕ, «p» < Numerics.«nA» → (∀ «q» : ℕ, «q» < Numerics.«nA» → ((Numerics.«ux» «b» «p» «q») < (Numerics.«xn» «b»)))))) ∧
  ((Numerics.psd Numerics.«nA» fun «p» «q» : ℕ => (Numerics.«XC» «p» «q»)) ∧ (Numerics.psd Numerics.«nA» fun «p» «q» : ℕ => (Numerics.«XH» «p» «q»))) ∧
  True
section
section
open Numerics

end
end

-- Module ND
def ND.Facts : Prop :=
  ((Numerics.«nP» ≤ Numerics.«nO») ∧ (∀ «p» : ℕ, «p» < Numerics.«nO» → (∀ «a» : ℕ, «a» < Numerics.«nN» → (((Numerics.«RC» «p» «a») = (0 : ℝ)) ∨ (((Numerics.«bl» «a» (2 : ℕ)) % (2 : ℕ)) = ((Numerics.«op» «p») % (2 : ℕ))))))) ∧
  (∀ «I» : ℕ, «I» < Numerics.«nI» → … (the rest restates the numerics in Lean)
section
section
open Numerics

end
end

-- Module Pr
section
noncomputable section
open QM Finset Numerics FK
def rf : Space →ₗ[ℝ] Space where
  toFun x := !₂[x 0, x 1, -x 2]
  map_add' x y := by ext k; /-> k : Fin 3  ⊢ !₂[(x + y).ofLp 0, (x + y).ofLp 1, -(x + y).ofLp 2].ofLp k = (!₂[x.ofLp 0, x.ofLp 1, -x.ofLp 2] + !₂[y.ofLp 0, y.ofLp 1, -y.ofLp 2]).ofLp k -/ fin_cases k <;> simp [add_comm]
  map_smul' x y := by ext k; /-> k : Fin 3  ⊢ !₂[(x • y).ofLp 0, (x • y).ofLp 1, -(x • y).ofLp 2].ofLp k = ((RingHom.id ℝ) x • !₂[y.ofLp 0, y.ofLp 1, -y.ofLp 2]).ofLp k -/ fin_cases k <;> simp
theorem rf_ap (x) : rf x = !₂[x 0, x 1, -x 2] := rfl
def rf2 : Config 2 →ₗ[ℝ] Config 2 := rf.compLeft _
@[simp] theorem rf2_ap (y i) : rf2 y i = rf (y i) := rfl
theorem rf2_inv (y) : rf2 (rf2 y) = y := by ext i k; /-> i : Fin 2;  k : Fin 3  ⊢ (rf2 (rf2 y) i).ofLp k = (y i).ofLp k -/ fin_cases k <;> simp [rf_ap]
theorem Rk_rf (y) : Rk (rf2 y) = Rk y := by
  have e (x) : ‖rf x‖ ^ 2 = ‖x‖ ^ 2 := by rw [nsq, nsq]; /-> ⊢ (rf x).ofLp 0 ^ 2 + (rf x).ofLp 1 ^ 2 + (rf x).ofLp 2 ^ 2 = x.ofLp 0 ^ 2 + x.ofLp 1 ^ 2 + x.ofLp 2 ^ 2 -/ simp [rf_ap]
  simp only [Rk, rf2_ap, ← map_sub, e]
def Ei {E : Type} [NormedAddCommGroup E] [NormedSpace ℝ E] [MeasurableSpace E] [BorelSpace E] (T : E → E) (c : ℝ) : Submodule ℝ (RS E) where
  carrier := {f | ∀ x, f.1 (T x) = c * f.1 x}
  add_mem' {f g} hf hg x := by simp [hf x, hg x, mul_add]
  zero_mem' := by simp
  smul_mem' t f hf x := by simp [hf x, mul_left_comm]
abbrev RB := PB wR
theorem RB_orth (T : Config 2 →ₗ[ℝ] Config 2) (h : ∀ x, T (T x) = x) (hR : ∀ y, Rk (T y) = Rk y) {a b : ℕ} {f g : R2}
    (hf : f ∈ Ei T (sz a)) (hg : g ∈ Ei T (sz b)) (n : a % 2 ≠ b % 2) : RB f g = 0 := by
  have e : sz a * sz b = -1 := by unfold sz; /-> ⊢ ((if a % 2 = 0 then 1 else -1) * if b % 2 = 0 then 1 else -1) = -1 -/ grind
  have : RB f g = -RB f g := by
    rw [PB_ap, ← integral_neg, ← int_invol T h]; congr 1; ext y; rw [hf y, hg y, hR]; /-> y : Config 2  ⊢ Rk y * (sz a * ↑f y * (sz b * ↑g y)) = -(Rk y * (↑f y * ↑g y)) -/ linear_combination Rk y * f.1 y * g.1 y * e
  linarith
theorem sz_pow (k) : sz k = (-1) ^ k := by simpa [sz] using ite_sg k 1
theorem sz_sq (k) : sz k * sz k = 1 := by unfold sz; grind
theorem sz_c {a b} (h : a % 2 = b % 2) : sz a = sz b := by simp [sz, h]
theorem pr_par (a) : pr a ∈ Ei rf (sz (bl a 2)) := fun x => by
  --> ⊢ ↑(pr a) (rf x) = sz (bl a 2) * ↑(pr a) x
  simp [pr, GS, gto, nsq, Fin.prod_univ_three, rf_ap, Xn2, sz_pow]; rw [neg_pow]; ring
theorem tp_par {f g : R1} {a b c} (hf : f ∈ Ei rf (sz a)) (hg : g ∈ Ei rf (sz b)) (h : (a + b) % 2 = c % 2) : tp f g ∈ Ei rf2 (sz c) := fun y => by
  --> ⊢ ↑((tp f) g) (rf2 y) = sz c * ↑((tp f) g) y
  rw [← sz_c h]; simp [hf _, hg _, sz_pow]; /-> ⊢ (-1) ^ a * ↑f (y 0) * ((-1) ^ b * ↑g (y 1)) = (-1) ^ (a + b) * (↑f (y 0) * ↑g (y 1)) -/ ring
def ee (k : ℕ) : R1 →ₗ[ℝ] R1 →ₗ[ℝ] R2 := tp + sz k • tp.flip
theorem ee_ap (k f g) : ee k f g = tp f g + sz k • tp g f := rfl
def Sy (k : ℕ) := Ei rf2 (sz (k / 2)) ⊓ Ei sw (sz k)
theorem ee_sy {f g : R1} {a b k} (hf : f ∈ Ei rf (sz a)) (hg : g ∈ Ei rf (sz b)) (h : (a + b) % 2 = k / 2) : ee k f g ∈ Sy k :=
  ⟨add_mem (tp_par hf hg (by omega)) (Submodule.smul_mem _ _ (tp_par hg hf (by omega))), fun y => by
    --> ⊢ ↑(((ee k) f) g) (sw y) = sz k * ↑(((ee k) f) g) y
    simp [ee_ap]; /-> ⊢ ↑f (y 1) * ↑g (y 0) + sz k * (↑g (y 1) * ↑f (y 0)) = sz k * (↑f (y 0) * ↑g (y 1) + sz k * (↑g (y 0) * ↑f (y 1))) -/ linear_combination -(g.1 (y 0) * f.1 (y 1)) * sz_sq k⟩
theorem Sy_orth {k l f g} (hf : f ∈ Sy k) (hg : g ∈ Sy l) (hk : k < 4) (hl : l < 4) (n : l ≠ k) : RB f g = 0 := by
  by_cases h : k % 2 = l % 2
  --> h : k % 2 = l % 2
  · exact RB_orth rf2 rf2_inv Rk_rf hf.1 hg.1 (by omega)
  --> h : ¬k % 2 = l % 2
  · exact RB_orth sw sw_sw Rk_sw hf.2 hg.2 h
def gg (I : ℕ) : R2 := ∑ a ∈ range nN, ∑ b ∈ range nN, gw I a b • ee (kb I) (pr a) (pr b)
def eE (k i : ℕ) : R2 := ee k (Rφ (ep k i)) (Rφ (Numerics.eq k i))
def fF (k i : ℕ) : R2 := ∑ l ∈ range (mK k), Ff k i l • eE k l + ∑ I ∈ range nI, xk k I i • gg I
theorem Rpp_val (k i j) : Rpp k i j = RB (eE k i) (eE k j) := by
  have e (f g h k) : RB (tp f h) (tp g k) = EI wR f g h k := rfl
  simp only [Rpp, Rmo_val, eE, ee_ap, map_add, map_smul, LinearMap.add_apply, LinearMap.smul_apply, e, smul_eq_mul,
    EI_sw wR Rk_sw (Rφ (Numerics.eq k i))]
  --> ⊢ 2 * (EI wR (Rφ (ep k i)) (Rφ (ep k j)) (Rφ (eq k i)) (Rφ (eq k j)) + sz k * EI wR (Rφ (ep k i)) (Rφ (eq k j)) (Rφ (eq k i)) (Rφ (ep k j))) = EI wR (Rφ (ep k i)) (Rφ (ep k j)) (Rφ (eq k i)) (Rφ (eq k j)) + sz k * EI wR (Rφ (ep k i)) (Rφ (eq k j)) (Rφ (eq k i)) (Rφ (ep k j)) + sz k * (EI wR (Rφ (ep k i)) (Rφ (eq k j)) (Rφ (eq k i)) (Rφ (ep k j)) + sz k * EI wR (Rφ (ep k i)) (Rφ (ep k j)) (Rφ (eq k i)) (Rφ (eq k j)))
  have := sz_sq k; /-> this : sz k * sz k = 1 -/ grind
theorem low_sum {V : Type} [AddCommGroup V] (n) (f : ℕ → ℕ → V) :
    ∑ a ∈ range n, ∑ b ∈ range n, (if b < a then f a b + f b a else if b = a then f a a else 0) = ∑ a ∈ range n, ∑ b ∈ range n, f a b := by
  have this (a b : ℕ) : (if b < a then f a b + f b a else if b = a then f a a else 0) = f a b + ((if b < a then f b a else 0) - if a < b then f a b else 0) := by grind
  simp only [this, sum_add_distrib, sum_sub_distrib]; rw [sum_comm (f := fun a b => if b < a then f b a else 0)]; /-> ⊢ ∑ x ∈ range n, ∑ x_1 ∈ range n, f x x_1 + ((∑ y ∈ range n, ∑ x ∈ range n, if y < x then f y x else 0) - ∑ x ∈ range n, ∑ x_1 ∈ range n, if x < x_1 then f x x_1 else 0) = ∑ x ∈ range n, ∑ x_1 ∈ range n, f x x_1 -/ simp
def Fn : (ℕ × ℕ → ℝ) →ₗ[ℝ] R2 := ∑ i ∈ sq2 nO, (LinearMap.proj i).smulRight (tp (Rφ i.1) (Rφ i.2))
theorem Fn_ap (H) : Fn H = ∑ i ∈ sq2 nO, H i • tp (Rφ i.1) (Rφ i.2) := by simp [Fn]
def tM (I : ℕ) (i : ℕ × ℕ) : ℝ := tm I i.1 i.2
def gM (I : ℕ) := tM I + sz (kb I) • (tM I ∘ Prod.swap)
theorem bil_sum (B : R1 →ₗ[ℝ] R1 →ₗ[ℝ] R2) (I) : ∑ a ∈ range nN, ∑ b ∈ range nN, t2 I a b • B (pr a) (pr b) = ∑ p ∈ range nO, ∑ q ∈ range nO, tm I p q • B (Rφ p) (Rφ q) := by
  simp only [t2, t1, Rφ, LinearMap.map_sum₂, LinearMap.map_smul₂]
  --> ⊢ ∑ a ∈ range nN, ∑ b ∈ range nN, (∑ p ∈ range nO, RC p a * ∑ q ∈ range nO, tm I p q * RC q b) • (B (pr a)) (pr b) = ∑ x ∈ range nO, ∑ x_1 ∈ range nO, tm I x x_1 • ∑ x_2 ∈ range nN, RC x x_2 • (B (pr x_2)) (∑ a ∈ range nN, RC x_1 a • pr a)
  simp only [map_sum, map_smul, smul_sum, mul_sum, sum_smul, smul_smul, sum_comm (s := range nN) (t := range nO), mul_left_comm]
theorem Fn_g (I) : Fn (gM I) = gg I := by
  have : gg I = ∑ a ∈ range nN, ∑ b ∈ range nN, t2 I a b • ee (kb I) (pr a) (pr b) := by
    rw [← low_sum]; refine sum_congr rfl fun a _ => sum_congr rfl fun b _ => ?_
    --> a : ℕ;  x✝¹ : a ∈ range nN;  b : ℕ;  x✝ : b ∈ range nN
    --> ⊢ gw I a b • ((ee (kb I)) (pr a)) (pr b) = if b < a then … + t2 I b a • ((ee (kb I)) (pr b)) (pr a) else if b = a then t2 I a a • ((ee (kb I)) (pr a)) (pr a) else 0
    rw [gw]; split_ifs with h h'
    --> h : b < a  ⊢ (t2 I a b + sz (kb I) * t2 I b a) • ((ee (kb I)) (pr a)) (pr b) = …
    · simp only [ee_ap]; have := sz_sq (kb I); /-> this : sz (kb I) * sz (kb I) = 1  ⊢ (t2 I a b + sz (kb I) * t2 I b a) • ((tp (pr a)) (pr b) + sz (kb I) • (tp (pr b)) (pr a)) = t2 I a b • ((tp (pr a)) (pr b) + sz (kb I) • (tp (pr b)) (pr a)) + t2 I b a • ((tp (pr b)) (pr a) + sz (kb I) • (tp (pr a)) (pr b)) -/ match_scalars <;> grind
    --> h : ¬b < a;  h' : b = a
    --> ⊢ t2 I a a • ((ee (kb I)) (pr a)) (pr b) = t2 I a a • ((ee (kb I)) (pr a)) (pr a)
    · rw [h']
    --> h : ¬b < a;  h' : ¬b = a  ⊢ 0 • ((ee (kb I)) (pr a)) (pr b) = 0
    · simp
  rw [this, bil_sum, gM, map_add, map_smul, Fn_ap, Fn_ap, sum_product, sum_product_right]
  --> ⊢ ∑ x ∈ range nO, ∑ y ∈ range nO, tM I (x, y) • (tp (Rφ (x, y).1)) (Rφ (x, y).2) + sz (kb I) • ∑ y ∈ range nO, ∑ x ∈ range nO, (tM I ∘ Prod.swap) (x, y) • (tp (Rφ (x, y).1)) (Rφ (x, y).2) = ∑ p ∈ range nO, ∑ q ∈ range nO, tm I p q • ((ee (kb I)) (Rφ p)) (Rφ q)
  simp only [ee_ap, smul_add, sum_add_distrib, smul_sum, smul_comm (sz _)]; /-> ⊢ ∑ x ∈ range nO, ∑ x_1 ∈ range nO, tM I (x, x_1) • (tp (Rφ x)) (Rφ x_1) + ∑ x ∈ range nO, ∑ x_1 ∈ range nO, (tM I ∘ Prod.swap) (x_1, x) • sz (kb I) • (tp (Rφ x_1)) (Rφ x) = ∑ x ∈ range nO, ∑ x_1 ∈ range nO, tm I x x_1 • (tp (Rφ x)) (Rφ x_1) + ∑ x ∈ range nO, ∑ x_1 ∈ range nO, tm I x x_1 • sz (kb I) • (tp (Rφ x_1)) (Rφ x) -/ rfl
def HM (k i : ℕ) (x : ℕ × ℕ) : ℝ := if x.1 < nP ∧ x.2 < nP then Hk k i x.1 x.2 else 0
def cM (I : ℕ) (x : ℕ × ℕ) : ℝ := chi I x.1 x.2
def cK (k I : ℕ) := ∑ i ∈ range (mK k), xk k I i • HM k i
section
variable (h : ND.Facts)
include h
theorem φ_par {p} (hp : p < nO) : Rφ p ∈ Ei rf (sz (op p)) := sum_mem fun a ha => by
  --> ⊢ RC p a • pr a ∈ Ei (⇑rf) (sz (op p))
  rcases h.1.2 p hp a (mem_range.1 ha) with e | e
  --> e : RC p a = 0
  · simp [e]
  --> e : bl a 2 % 2 = op p % 2
  · exact Submodule.smul_mem _ _ (sz_c e ▸ pr_par a)
theorem gg_sy {I} (hI : I < nI) : gg I ∈ Sy (kb I) := sum_mem fun a ha => sum_mem fun b hb => by
  --> ⊢ gw I a b • ((ee (kb I)) (pr a)) (pr b) ∈ Sy (kb I)
  rcases ((h.2.1 I hI).2 a (mem_range.1 ha)).2 b (mem_range.1 hb) with e | e
  --> e : gw I a b = 0
  · simp [e]
  --> e : gl I a ≤ b ∧ b < gl I a + gn I a ∧ (bl a 2 + bl b 2) % 2 = kb I / 2
  · exact Submodule.smul_mem _ _ (ee_sy (pr_par a) (pr_par b) e.2.2)
theorem fF_sy {k} (hk : k < 4) (i) : fF k i ∈ Sy k := by
  refine add_mem (sum_mem fun l hl => ?_) (sum_mem fun I hI => ?_)
  --> l : ℕ;  hl : l ∈ range (mK k)  ⊢ Ff k i l • eE k l ∈ Sy k
  · have e := h.2.2.1 k hk l (mem_range.1 hl)
    --> e : ep k l < nP ∧ eq k l < nP ∧ (op (ep k l) + op (eq k l)) % 2 = k / 2 ∧ ∀ p < nP, ∀ q < nP, Hk k l p q = ↑(if p = ep k l ∧ q = eq k l then 1 else 0) + if p = eq k l ∧ q = ep k l then sz k else 0
    exact Submodule.smul_mem _ _ (ee_sy (φ_par h (e.1.trans_le h.1.1)) (φ_par h (e.2.1.trans_le h.1.1)) e.2.2.1)
  --> I : ℕ;  hI : I ∈ range nI  ⊢ xk k I i • gg I ∈ Sy k
  · rw [xk]; split_ifs with e
    --> e : kb I = k  ⊢ xd I i • gg I ∈ Sy k
    · exact Submodule.smul_mem _ _ (e ▸ gg_sy h (mem_range.1 hI))
    --> e : ¬kb I = k  ⊢ 0 • gg I ∈ Sy k
    · simp
theorem Jf_val {I} (hI : I < nI) (a b) : Jf I a b = RB (tp (pr a) (pr b)) (gg I) := by
  have k4 := (h.2.1 I hI).1
  --> k4 : kb I < 4
  have t (a b) (l : b ≤ a) : Jt a b I = RB (tp (pr a) (pr b)) (gg I) := by
    rw [Jt]; by_cases e : (bl a 2 + bl b 2) % 2 = kb I / 2
    --> e : (bl a 2 + bl b 2) % 2 = kb I / 2
    --> ⊢ (if b ≤ a ∧ (bl a 2 + bl b 2) % 2 = kb I / 2 then ∑ c ∈ range nN, ∑ d ∈ range (gn I c), gw I c (gl I c + d) * if kb I % 2 = 0 then Rer a c b (gl I c + d) + Rer a (gl I c + d) b c else Rer a c b (gl I c + d) - Rer a (gl I c + d) b c else 0) = (RB ((tp (pr a)) (pr b))) (gg I)
    · rw [if_pos ⟨l, e⟩, gg, map_sum]; refine sum_congr rfl fun c hc => ?_
      --> c : ℕ;  hc : c ∈ range nN
      --> ⊢ (∑ d ∈ range (gn I c), …) = (RB ((tp (pr a)) (pr b))) (∑ b ∈ range nN, gw I c b • ((ee (kb I)) (pr c)) (pr b))
      have w := (h.2.1 I hI).2 c (mem_range.1 hc)
      --> w : gl I c + gn I c ≤ nN ∧ ∀ b < nN, gw I c b = 0 ∨ gl I c ≤ b ∧ b < gl I c + gn I c ∧ (bl c 2 + bl b 2) % 2 = kb I / 2
      rw [← sum_window _ w.1 (fun d hd n => by rw [(w.2 d hd).resolve_right (fun x => n ⟨x.1, x.2.1⟩), zero_smul]), map_sum]
      --> ⊢ … = ∑ x ∈ range (gn I c), (RB ((tp (pr a)) (pr b))) (gw I c (gl I c + x) • ((ee (kb I)) (pr c)) (pr (gl I c + x)))
      refine sum_congr rfl fun d _ => ?_
      --> d : ℕ;  x✝ : d ∈ range (gn I c)
      --> ⊢ (gw I c (gl I c + d) * …) = (RB ((tp (pr a)) (pr b))) (gw I c (gl I c + d) • ((ee (kb I)) (pr c)) (pr (gl I c + d)))
      simp only [Rer_val, EI, ee_ap, map_smul, map_add, sz, smul_eq_mul]; split_ifs <;> ring
    --> e : ¬(bl a 2 + bl b 2) % 2 = kb I / 2
    --> ⊢ (if b ≤ a ∧ (bl a 2 + bl b 2) % 2 = kb I / 2 then ∑ c ∈ range nN, ∑ d ∈ range (gn I c), gw I c (gl I c + d) * if kb I % 2 = 0 then Rer a c b (gl I c + d) + Rer a (gl I c + d) b c else Rer a c b (gl I c + d) - Rer a (gl I c + d) b c else 0) = (RB ((tp (pr a)) (pr b))) (gg I)
    · rw [if_neg fun x => e x.2]
      --> ⊢ 0 = (RB ((tp (pr a)) (pr b))) (gg I)
      exact (RB_orth rf2 rf2_inv Rk_rf (tp_par (pr_par a) (pr_par b) rfl) (gg_sy h hI).1 (by omega)).symm
  rw [Jf]; split_ifs with l
  --> l : b ≤ a  ⊢ Jt a b I = (RB ((tp (pr a)) (pr b))) (gg I)
  · exact t a b l
  --> l : ¬b ≤ a  ⊢ sz (kb I) * Jt b a I = (RB ((tp (pr a)) (pr b))) (gg I)
  rw [t b a (by omega), PB_ap, PB_ap, ← integral_const_mul]; symm; rw [← int_invol sw sw_sw]
  --> ⊢ ∫ (x : Config 2), Rk (sw x) * (↑((tp (pr a)) (pr b)) (sw x) * ↑(gg I) (sw x)) = ∫ (a_1 : Config 2), sz (kb I) * (Rk a_1 * (↑((tp (pr b)) (pr a)) a_1 * ↑(gg I) a_1))
  congr 1; ext y; rw [(gg_sy h hI).2 y, Rk_sw]; simp only [tp_ap, sw0, sw1]; /-> y : Config 2  ⊢ Rk y * (↑(pr a) (y 1) * ↑(pr b) (y 0) * (sz (kb I) * ↑(gg I) y)) = sz (kb I) * (Rk y * (↑(pr b) (y 0) * ↑(pr a) (y 1) * ↑(gg I) y)) -/ ring
theorem Reg_val {I} (hI : I < nI) (k l) : Reg k l I = RB (eE k l) (gg I) := by
  have this (p q : ℕ) : J2 I p q = RB (tp (Rφ p) (Rφ q)) (gg I) := by
    rw [Rφ, LinearMap.map_sum₂, LinearMap.map_sum₂]; refine sum_congr rfl fun a _ => ?_
    --> a : ℕ;  x✝ : a ∈ range nN  ⊢ RC p a * J1 I a q = (RB ((tp (RC p a • pr a)) (Rφ q))) (gg I)
    rw [LinearMap.map_smul₂, LinearMap.map_smul₂]; /-> ⊢ RC p a * J1 I a q = RC p a • (RB ((tp (pr a)) (Rφ q))) (gg I) -/ simp [J1, Jf_val h hI, Rφ]
  simp [Reg, this, eE, ee_ap]
theorem Rgg_val {J} (hJ : J < nI) (I) : Rgg I J = RB (gg I) (gg J) := by
  rw [gg]; /-> ⊢ Rgg I J = (RB (∑ a ∈ range nN, ∑ b ∈ range nN, gw I a b • ((ee (kb I)) (pr a)) (pr b))) (gg J) -/ simp [Rgg, Jf_val h hJ, ee_ap, mul_add]
theorem Fv_val {k i} (hi : i < mK k) (j) : Fv k i j = RB (fF k i) (fF k j) := by
  have e (l) (hl : l ∈ range (mK k)) : Fe k i l = RB (fF k i) (eE k l) := by
    rw [Fe, if_pos ⟨hi, mem_range.1 hl⟩, PB_comm, fF]; simp [Rpp_val]; /-> ⊢ ∑ I ∈ range nI, xk k I i * Reg k l I = ∑ x ∈ range nI, xk k x i * ((PB wR) (eE k l)) (gg x) -/ exact sum_congr rfl fun I hI => by rw [Reg_val h (mem_range.1 hI)]
  have g (J) (hJ : J ∈ range nI) : Fg k i J = RB (fF k i) (gg J) := by
    simp [Fg, fF, Reg_val h (mem_range.1 hJ), Rgg_val h (mem_range.1 hJ)]
  rw [fF.eq_1 k j, Fv]; /-> ⊢ ∑ l ∈ range (mK k), Ff k j l * Fe k i l + ∑ I ∈ range nI, xk k I j * Fg k i I = (RB (fF k i)) (∑ l ∈ range (mK k), Ff k j l • eE k l + ∑ I ∈ range nI, xk k I j • gg I) -/ simp +contextual only [e, g, map_add, map_sum, map_smul, smul_eq_mul]
theorem HM_eq {k i} (hk : k < 4) (hi : i < mK k) (x) : HM k i x = (if x = (ep k i, Numerics.eq k i) then 1 else 0) + if x = (Numerics.eq k i, ep k i) then sz k else 0 := by
  obtain ⟨a, b, -, e⟩ := h.2.2.1 k hk i hi
  --> a : ep k i < nP;  b : eq k i < nP
  --> e : ∀ p < nP, ∀ q < nP, Hk k i p q = ↑(if p = ep k i ∧ q = eq k i then 1 else 0) + if p = eq k i ∧ q = ep k i then sz k else 0
  rw [HM]; by_cases c : x.1 < nP ∧ x.2 < nP
  --> c : x.1 < nP ∧ x.2 < nP  ⊢ (if x.1 < nP ∧ x.2 < nP then Hk k i x.1 x.2 else 0) = …
  · rw [if_pos c, e _ c.1 _ c.2]; /-> ⊢ (↑(if x.1 = ep k i ∧ x.2 = eq k i then 1 else 0) + if x.1 = eq k i ∧ x.2 = ep k i then sz k else 0) = … -/ simp [Prod.ext_iff]
  --> c : ¬(x.1 < nP ∧ x.2 < nP)  ⊢ (if x.1 < nP ∧ x.2 < nP then Hk k i x.1 x.2 else 0) = …
  · rw [if_neg c, if_neg (by rintro rfl; exact c ⟨a, b⟩), if_neg (by rintro rfl; exact c ⟨b, a⟩), add_zero]
theorem Fn_H {k i} (hk : k < 4) (hi : i < mK k) : Fn (HM k i) = eE k i := by
  obtain ⟨a, b, -, -⟩ := h.2.2.1 k hk i hi
  --> a : ep k i < nP;  b : eq k i < nP
  simp [Fn_ap, HM_eq h hk hi, add_smul, sum_add_distrib, a.trans_le h.1.1, b.trans_le h.1.1, eE, ee_ap]
theorem cK_eq {k} (hk : k < 4) (I) : cK k I = if kb I = k then cM I else 0 := by
  ext x; by_cases e : kb I = k
  --> x : ℕ × ℕ;  e : kb I = k  ⊢ cK k I x = (if kb I = k then cM I else 0) x
  · by_cases c : x.1 < nP ∧ x.2 < nP
    --> c : x.1 < nP ∧ x.2 < nP
    · simp [cK, xk, e, cM, chi, HM, c, Hk, h.2.2.2.1 k hk _ c.1 _ c.2]
    --> c : ¬(x.1 < nP ∧ x.2 < nP)
    · simp [cK, e, cM, chi, HM, c]
  --> x : ℕ × ℕ;  e : ¬kb I = k  ⊢ cK k I x = (if kb I = k then cM I else 0) x
  · simp [cK, xk, e]
theorem cM_sw {I} (hI : I < nI) : cM I ∘ Prod.swap = sz (kb I) • cM I := by
  have k := (h.2.1 I hI).1
  --> k : kb I < 4
  have := cK_eq h k I; rw [if_pos rfl] at this
  --> this : cK (kb I) I = cM I
  ext ⟨p, q⟩; simp only [← this, cK, Function.comp, Finset.sum_apply, Pi.smul_apply, smul_eq_mul, mul_sum]
  --> p q : ℕ
  --> ⊢ ∑ x ∈ range (mK (kb I)), xk (kb I) I x * HM (kb I) x (p, q).swap = ∑ i ∈ range (mK (kb I)), sz (kb I) * (xk (kb I) I i * HM (kb I) i (p, q))
  refine sum_congr rfl fun i hi => ?_
  --> i : ℕ;  hi : i ∈ range (mK (kb I))
  --> ⊢ xk (kb I) I i * HM (kb I) i (p, q).swap = sz (kb I) * (xk (kb I) I i * HM (kb I) i (p, q))
  simp only [HM_eq h k (mem_range.1 hi), Prod.swap, Prod.mk.injEq]
  --> ⊢ xk (kb I) I i * ((if q = ep (kb I) i ∧ p = eq (kb I) i then 1 else 0) + if q = eq (kb I) i ∧ p = ep (kb I) i then sz (kb I) else 0) = sz (kb I) * (xk (kb I) I i * ((if p = ep (kb I) i ∧ q = eq (kb I) i then 1 else 0) + if p = eq (kb I) i ∧ q = ep (kb I) i then sz (kb I) else 0))
  have := sz_sq (kb I); clear h hi; /-> this : sz (kb I) * sz (kb I) = 1 -/ grind
end
def QF (B : (ℕ × ℕ → ℝ) → (ℕ × ℕ → ℝ) → ℝ) (k : ℕ) : ℝ :=
  ∑ i ∈ range (mK k), ∑ j ∈ range (mK k), ZZ k i j * B (HM k i) (HM k j) + 2 * ∑ I ∈ range nI, B (gM I) (cK k I) +
    2 * ∑ I ∈ range nI, ∑ J ∈ range nI, cc I J * B (cK k I) (cK k J)
theorem bilq {V : Type} [AddCommGroup V] [Module ℝ V] (B : V →ₗ[ℝ] V →ₗ[ℝ] ℝ) (n) (x : ℕ → ℝ) (f g : ℕ → V) :
    B (∑ i ∈ range n, x i • f i) (∑ i ∈ range n, x i • g i) = quad n (fun i j => B (f i) (g j)) x := by
  rw [LinearMap.map_sum₂]; simp only [map_sum, map_smul, LinearMap.smul_apply, smul_eq_mul]
  exact sum_congr rfl fun _ _ => sum_congr rfl fun _ _ => by ring
theorem block (h : ND.Facts) {k} (hk : k < 4) (L : R2 →ₗ[ℝ] ℝ) : ∃ f ∈ Sy k, QF (fun H K => L (Fn H) * L (Fn K)) k ≤ 2 * L f - RB f f := by
  let y := fun i => L (eE k i)
  refine ⟨∑ i ∈ range (mK k), y i • fF k i, sum_mem fun i _ => Submodule.smul_mem _ _ (fF_sy h hk i), ?_⟩
  --> ⊢ … ≤ 2 * L (∑ i ∈ range (mK k), y i • fF k i) - (RB (∑ i ∈ range (mK k), y i • fF k i)) (∑ i ∈ range (mK k), y i • fF k i)
  have p := quad_nonneg (h.2.2.2.2.2.2.2.1 k hk) y
  --> p : 0 ≤ quad (mK k) (fun i j => (2 * Ff k i j - if j < i then 2 * Fv k i j else if j = i then Fv k i i else 0) - 2 * ∑ I ∈ range nI, xk k I i * cx k I j - ZZ k i j) y
  simp only [quad_sub, quad_mul, quad_sum, quad_outer] at p
  --> p : 0 ≤ 2 * quad (mK k) (Ff k) y - quad (mK k) (fun i j => …) y - 2 * ∑ x ∈ range nI, (∑ i ∈ range (mK k), xk k x i * y i) * ∑ i ∈ range (mK k), cx k x i * y i - quad (mK k) (ZZ k) y
  have t (I) : L (Fn (cK k I)) = ∑ i ∈ range (mK k), xk k I i * y i := by simp [cK]; /-> ⊢ ∑ x ∈ range (mK k), xk k I x * L (Fn (HM k x)) = ∑ i ∈ range (mK k), xk k I i * y i -/ exact sum_congr rfl fun i hi => by rw [Fn_H h hk (mem_range.1 hi)]
  have a : quad (mK k) (fun i j => if j < i then 2 * Fv k i j else if j = i then Fv k i i else 0) y = quad (mK k) (fun i j => RB (fF k i) (fF k j)) y := by
    symm; rw [quad, ← low_sum]; refine sum_congr rfl fun i hi => sum_congr rfl fun j _ => ?_
    --> i : ℕ;  hi : i ∈ range (mK k);  j : ℕ;  x✝ : j ∈ range (mK k)
    --> ⊢ (if j < i then y i * (RB (fF k i)) (fF k j) * y j + y j * (RB (fF k j)) (fF k i) * y i else if j = i then y i * (RB (fF k i)) (fF k i) * y i else 0) = y i * … i j * y j
    simp only [Fv_val h (mem_range.1 hi)]; rw [PB_comm wR (fF k j) (fF k i)]; /-> ⊢ (if j < i then y i * (RB (fF k i)) (fF k j) * y j + y j * ((PB wR) (fF k i)) (fF k j) * y i else …) = (y i * if j < i then 2 * (RB (fF k i)) (fF k j) else if j = i then (RB (fF k i)) (fF k i) else 0) * y j -/ split_ifs with _ e <;> (try rw [e]) <;> ring
  have b : L (∑ i ∈ range (mK k), y i • fF k i) = quad (mK k) (Ff k) y + ∑ I ∈ range nI, L (gg I) * L (Fn (cK k I)) := by
    simp only [t, fF, map_sum, map_add, map_smul, smul_eq_mul, mul_add, sum_add_distrib, mul_sum, quad, sum_comm (s := range nI) (t := range (mK k))]
    --> ⊢ ∑ x ∈ range (mK k), ∑ i ∈ range (mK k), y x * (Ff k x i * L (eE k i)) + ∑ x ∈ range (mK k), ∑ i ∈ range nI, y x * (xk k i x * L (gg i)) = ∑ i ∈ range (mK k), ∑ j ∈ range (mK k), y i * Ff k i j * y j + ∑ y_1 ∈ range (mK k), ∑ x ∈ range nI, L (gg x) * (xk k x y_1 * y y_1)
    congr 1 <;> exact sum_congr rfl fun _ _ => sum_congr rfl fun _ _ => by simp only [y]; ring
  have c (I) : (∑ i ∈ range (mK k), xk k I i * y i) * ∑ j ∈ range (mK k), cx k I j * y j = ∑ J ∈ range nI, cc I J * (L (Fn (cK k I)) * L (Fn (cK k J))) := by
    rw [← t]; generalize L (Fn (cK k I)) = z
    --> z : ℝ  ⊢ z * ∑ j ∈ range (mK k), cx k I j * y j = ∑ J ∈ range nI, cc I J * (z * L (Fn (cK k J)))
    simp only [t, cx, sum_mul, mul_sum]; rw [sum_comm]; /-> ⊢ ∑ y_1 ∈ range nI, ∑ x ∈ range (mK k), z * (cc I y_1 * xk k y_1 x * y x) = ∑ x ∈ range nI, ∑ i ∈ range (mK k), cc I x * (z * (xk k x i * y i)) -/ exact sum_congr rfl fun _ _ => sum_congr rfl fun _ _ => by ring
  have d : ∑ i ∈ range (mK k), ∑ j ∈ range (mK k), ZZ k i j * (L (Fn (HM k i)) * L (Fn (HM k j))) = quad (mK k) (ZZ k) y :=
    sum_congr rfl fun i hi => sum_congr rfl fun j hj => by rw [Fn_H h hk (mem_range.1 hi), Fn_H h hk (mem_range.1 hj)]; /-> i : ℕ;  hi : i ∈ range (mK k);  j : ℕ;  hj : j ∈ range (mK k)  ⊢ ZZ k i j * (L (eE k i) * L (eE k j)) = y i * ZZ k i j * y j -/ ring
  simp only [c] at p; rw [a] at p
  --> p : 0 ≤ 2 * quad (mK k) (Ff k) y - quad (mK k) (fun i j => (RB (fF k i)) (fF k j)) y - 2 * ∑ x ∈ range nI, ∑ J ∈ range nI, cc x J * (L (Fn (cK k x)) * L (Fn (cK k J))) - quad (mK k) (ZZ k) y
  rw [bilq, b]; simp only [QF, Fn_g]; rw [d]; /-> ⊢ quad (mK k) (ZZ k) y + 2 * ∑ x ∈ range nI, L (gg x) * L (Fn (cK k x)) + 2 * ∑ x ∈ range nI, ∑ x_1 ∈ range nI, cc x x_1 * (L (Fn (cK k x)) * L (Fn (cK k x_1))) ≤ 2 * (quad (mK k) (Ff k) y + ∑ x ∈ range nI, L (gg x) * L (Fn (cK k x))) - quad (mK k) (fun i j => (RB (fF k i)) (fF k j)) y -/ linarith
theorem pair_ineq (h : ND.Facts) {w : Config 2 → ℝ} (hw : Weight w) (hR : ∀ᵐ y, 0 < Rk y ∧ 1 ≤ Rk y * w y) (u : R2) :
    ∑ k ∈ range 4, QF (fun H K => IP u (Fn H) * IP u (Fn K)) k ≤ PB hw u u := by
  choose! f hf hq using fun k (hk : k ∈ range 4) => block h (mem_range.1 hk) (IP u)
  --> f : ℕ → ↥(RS (Config 2));  hf : ∀ k ∈ range 4, f k ∈ Sy k
  --> hq : ∀ k ∈ range 4, QF (fun H K => (IP u) (Fn H) * (IP u) (Fn K)) k ≤ 2 * (IP u) (f k) - (RB (f k)) (f k)
  have b (f : R2) : 2 * IP u f ≤ PB hw u u + RB f f := by
    rw [IP, PB_ap, PB_ap, PB_ap, ← integral_add (PB_int hw _ _) (PB_int wR _ _), ← integral_const_mul]
    --> ⊢ ∫ (a : Config 2), 2 * (1 * (↑u a * ↑f a)) ≤ ∫ (a : Config 2), w a * (↑u a * ↑u a) + Rk a * (↑f a * ↑f a)
    refine integral_mono_ae ((PB_int (.const 1) _ _).const_mul _) ((PB_int hw _ _).add (PB_int wR _ _)) (hR.mono fun y hy => ?_)
    --> y : Config 2;  hy : 0 < Rk y ∧ 1 ≤ Rk y * w y
    --> ⊢ (fun a => 2 * (1 * (↑u a * ↑f a))) y ≤ (fun a => w a * (↑u a * ↑u a) + Rk a * (↑f a * ↑f a)) y
    refine le_of_mul_le_mul_left ?_ hy.1
    --> ⊢ Rk y * (fun a => 2 * (1 * (↑u a * ↑f a))) y ≤ Rk y * (fun a => w a * (↑u a * ↑u a) + Rk a * (↑f a * ↑f a)) y
    nlinarith [sq_nonneg (u.1 y - Rk y * f.1 y), mul_le_mul_of_nonneg_right hy.2 (sq_nonneg (u.1 y))]
  have o : RB (∑ k ∈ range 4, f k) (∑ k ∈ range 4, f k) = ∑ k ∈ range 4, RB (f k) (f k) := by
    rw [LinearMap.map_sum₂]; refine sum_congr rfl fun k hk => ?_
    --> k : ℕ;  hk : k ∈ range 4  ⊢ (RB (f k)) (∑ k ∈ range 4, f k) = (RB (f k)) (f k)
    rw [map_sum]; /-> ⊢ ∑ x ∈ range 4, (RB (f k)) (f x) = (RB (f k)) (f k) -/ exact sum_eq_single_of_mem k hk fun l hl n => Sy_orth (hf k hk) (hf l hl) (mem_range.1 hk) (mem_range.1 hl) n
  have b := b (∑ k ∈ range 4, f k); have c := sum_le_sum hq
  --> b : 2 * (IP u) (∑ k ∈ range 4, f k) ≤ ((PB hw) u) u + (RB (∑ k ∈ range 4, f k)) (∑ k ∈ range 4, f k)
  --> c : ∑ i ∈ range 4, QF (fun H K => (IP u) (Fn H) * (IP u) (Fn K)) i ≤ ∑ i ∈ range 4, (2 * (IP u) (f i) - (RB (f i)) (f i))
  rw [o, map_sum] at b; rw [sum_sub_distrib, ← mul_sum] at c; /-> b : 2 * ∑ x ∈ range 4, (IP u) (f x) ≤ ((PB hw) u) u + ∑ k ∈ range 4, (RB (f k)) (f k);  c : … ≤ 2 * ∑ i ∈ range 4, (IP u) (f i) - ∑ x ∈ range 4, (RB (f x)) (f x) -/ linarith
theorem QF_lin (G : ℕ × ℕ → ℕ × ℕ → ℝ) : ∑ k ∈ range 4, QF (fun H K => ∑ a ∈ sq2 nO, ∑ b ∈ sq2 nO, H a * K b * G a b) k =
    ∑ a ∈ sq2 nO, ∑ b ∈ sq2 nO, (∑ k ∈ range 4, QF (fun H K => H a * K b) k) * G a b := by
  simp only [QF, add_mul, sum_mul, mul_sum, sum_add_distrib, sum_comm (s := range _) (t := sq2 nO), mul_assoc]
theorem QF_low (h : ND.Facts) {up} (m : SO up) (hu : up ≤ 8) :
    2 * ∑ p ∈ range nP, ∑ q ∈ range nP, ∑ r ∈ range nP, ∑ s ∈ range nP, Zf p q r s * g2 m p q r s
      ≤ ∑ k ∈ range 4, QF (GB m nO · ·) k + 2 * ∑ p ∈ range nO, ∑ q ∈ range nO, Pn p q * g1 m p q := by
  have k4 (I) (hI : I ∈ range nI) : kb I ∈ range 4 := mem_range.2 (h.2.1 I (mem_range.1 hI)).1
  have ck (k) (hk : k ∈ range 4) := cK_eq h (mem_range.1 hk)
  --> ck : ∀ k ∈ range 4, ∀ (I : ℕ), cK k I = if kb I = k then cM I else 0
  have a : ∑ k ∈ range 4, ∑ I ∈ range nI, GB m nO (gM I) (cK k I) = 2 * ∑ I ∈ range nI, GB m nO (tM I) (cM I) := by
    rw [sum_comm, mul_sum]; refine sum_congr rfl fun I hI => ?_
    --> I : ℕ;  hI : I ∈ range nI
    --> ⊢ ∑ x ∈ range 4, ((GB m nO) (gM I)) (cK x I) = 2 * ((GB m nO) (tM I)) (cM I)
    rw [← map_sum, sum_congr rfl fun k hk => ck k hk I, sum_ite_eq, if_pos (k4 I hI)]
    --> ⊢ ((GB m nO) (gM I)) (cM I) = 2 * ((GB m nO) (tM I)) (cM I)
    have := GB_sw m nO (tM I) (cM I); rw [cM_sw h (mem_range.1 hI)] at this
    --> this : ((GB m nO) (tM I ∘ Prod.swap)) (sz (kb I) • cM I) = ((GB m nO) (tM I)) (cM I)
    simp [gM] at this ⊢; /-> this : sz (kb I) * ((GB m nO) (tM I ∘ Prod.swap)) (cM I) = ((GB m nO) (tM I)) (cM I)  ⊢ ((GB m nO) (tM I)) (cM I) + sz (kb I) * ((GB m nO) (tM I ∘ Prod.swap)) (cM I) = 2 * ((GB m nO) (tM I)) (cM I) -/ linarith
  have b : ∑ k ∈ range 4, ∑ I ∈ range nI, ∑ J ∈ range nI, cc I J * GB m nO (cK k I) (cK k J) = ∑ I ∈ range nI, ∑ J ∈ range nI, cc I J * GB m nO (cM I) (cM J) := by
    rw [sum_comm]; refine sum_congr rfl fun I hI => ?_
    --> I : ℕ;  hI : I ∈ range nI
    --> ⊢ ∑ x ∈ range 4, ∑ J ∈ range nI, cc I J * ((GB m nO) (cK x I)) (cK x J) = …
    rw [sum_eq_single_of_mem _ (k4 I hI) fun k hk n => by simp [ck k hk I, n.symm]]
    --> ⊢ ∑ J ∈ range nI, cc I J * ((GB m nO) (cK (kb I) I)) (cK (kb I) J) = …
    refine sum_congr rfl fun J hJ => ?_
    --> J : ℕ;  hJ : J ∈ range nI
    --> ⊢ cc I J * ((GB m nO) (cK (kb I) I)) (cK (kb I) J) = cc I J * ((GB m nO) (cM I)) (cM J)
    simp only [ck _ (k4 I hI), if_true]
    --> ⊢ cc I J * ((GB m nO) (cM I)) (if kb J = kb I then cM J else 0) = cc I J * ((GB m nO) (cM I)) (cM J)
    rcases h.2.2.2.2.1 I (mem_range.1 hI) J (mem_range.1 hJ) with e | e | e
    --> e : kb I = kb J
    · simp [e]
    --> e : kb I % 2 ≠ kb J % 2
    · have := GB_sw m nO (cM I) (cM J); rw [cM_sw h (mem_range.1 hI), cM_sw h (mem_range.1 hJ)] at this
      --> this : ((GB m nO) (sz (kb I) • cM I)) (sz (kb J) • cM J) = ((GB m nO) (cM I)) (cM J)
      have z : sz (kb J) * sz (kb I) = -1 := by unfold sz; /-> ⊢ ((if kb J % 2 = 0 then 1 else -1) * if kb I % 2 = 0 then 1 else -1) = -1 -/ split_ifs <;> first | omega | simp
      simp only [map_smul, LinearMap.smul_apply, smul_eq_mul, ← mul_assoc, z] at this
      --> this : -1 * ((GB m nO) (cM I)) (cM J) = ((GB m nO) (cM I)) (cM J)
      rw [if_neg (by omega), show GB m nO (cM I) (cM J) = 0 by linarith]; /-> ⊢ cc I J * ((GB m nO) (cM I)) 0 = cc I J * 0 -/ simp
    --> e : cc I J = 0
    · simp [e]
  have c : ∑ k ∈ range 4, ∑ i ∈ range (mK k), ∑ j ∈ range (mK k), ZZ k i j * GB m nO (HM k i) (HM k j) =
      ∑ a ∈ sq2 nP, ∑ b ∈ sq2 nP, (Zf a.1 a.2 b.1 b.2 + Zf a.2 a.1 b.2 b.1) * g2 m a.1 a.2 b.1 b.2 := by
    have cut (k i) (f : ℕ × ℕ → ℝ) : ∑ a ∈ sq2 nO, HM k i a * f a = ∑ a ∈ sq2 nP, Hk k i a.1 a.2 * f a := by
      simp only [sum_product, HM, ite_mul, zero_mul]; /-> ⊢ (∑ x ∈ range nO, ∑ x_1 ∈ range nO, if x < nP ∧ x_1 < nP then Hk k i x x_1 * f (x, x_1) else 0) = ∑ x ∈ range nP, ∑ x_1 ∈ range nP, Hk k i x x_1 * f (x, x_1) -/ exact sum_cut2 h.1.1 _
    simp only [GB_eq, mul_assoc, ← mul_sum, cut]
    --> ⊢ ∑ x ∈ range 4, ∑ x_1 ∈ range (mK x), ∑ x_2 ∈ range (mK x), ZZ x x_1 x_2 * ∑ a ∈ sq2 nP, Hk x x_1 a.1 a.2 * ∑ a_1 ∈ sq2 nP, Hk x x_2 a_1.1 a_1.2 * g2 m a.1 a.2 a_1.1 a_1.2 = …
    simp only [mul_sum, sum_comm (s := range _) (t := sq2 nP)]
    --> ⊢ ∑ x ∈ sq2 nP, ∑ y ∈ sq2 nP, ∑ x_1 ∈ range 4, ∑ x_2 ∈ range (mK x_1), ∑ x_3 ∈ range (mK x_1), ZZ x_1 x_2 x_3 * (Hk x_1 x_2 x.1 x.2 * (Hk x_1 x_3 y.1 y.2 * g2 m x.1 x.2 y.1 y.2)) = …
    refine sum_congr rfl fun a ha => sum_congr rfl fun b hb => ?_
    --> a : ℕ × ℕ;  ha : a ∈ sq2 nP;  b : ℕ × ℕ;  hb : b ∈ sq2 nP
    --> ⊢ ∑ x ∈ range 4, ∑ x_1 ∈ range (mK x), ∑ x_2 ∈ range (mK x), ZZ x x_1 x_2 * (Hk x x_1 a.1 a.2 * (Hk x x_2 b.1 b.2 * g2 m a.1 a.2 b.1 b.2)) = …
    simp only [mem_product, mem_range] at ha hb
    --> ha : a.1 < nP ∧ a.2 < nP;  hb : b.1 < nP ∧ b.2 < nP
    rw [h.2.2.2.2.2.1 _ ha.1 _ ha.2 _ hb.1 _ hb.2, sum_mul]; refine sum_congr rfl fun k hk => ?_
    --> k : ℕ;  hk : k ∈ range 4
    --> ⊢ ∑ x ∈ range (mK k), ∑ x_1 ∈ range (mK k), ZZ k x x_1 * (Hk k x a.1 a.2 * (Hk k x_1 b.1 b.2 * g2 m a.1 a.2 b.1 b.2)) = eo k a.1 a.2 * ZZ k (ex k a.1 a.2) (ex k b.1 b.2) * eo k b.1 b.2 * g2 m a.1 a.2 b.1 b.2
    have e := h.2.2.2.1 k (mem_range.1 hk)
    --> e : ∀ p < nP, ∀ q < nP, ex k p q < mK k
    simp [Hk, e _ ha.1 _ ha.2, e _ hb.1 _ hb.2]; /-> ⊢ ZZ k (ex k a.1 a.2) (ex k b.1 b.2) * (eo k a.1 a.2 * (eo k b.1 b.2 * g2 m a.1 a.2 b.1 b.2)) = … -/ ring
  have d : ∑ a ∈ sq2 nP, ∑ b ∈ sq2 nP, Zf a.2 a.1 b.2 b.1 * g2 m a.1 a.2 b.1 b.2 = ∑ p ∈ range nP, ∑ q ∈ range nP, ∑ r ∈ range nP, ∑ s ∈ range nP, Zf p q r s * g2 m p q r s := by
    simp only [sum_product_right]; iterate 4 refine sum_congr rfl fun _ _ => ?_
    --> x✝⁶ : x✝⁷ ∈ range nP;  x✝⁴ : x✝⁵ ∈ range nP;  x✝² : x✝³ ∈ range nP;  x✝ : x✝¹ ∈ range nP
    --> ⊢ Zf x✝⁷ x✝⁵ x✝³ x✝¹ * g2 m x✝⁵ x✝⁷ x✝¹ x✝³ = Zf x✝⁷ x✝⁵ x✝³ x✝¹ * g2 m x✝⁷ x✝⁵ x✝³ x✝¹
    rw [g2s]
  simp only [add_mul, sum_add_distrib, d] at c; simp only [sum_product] at c
  --> c : … = ∑ x ∈ range nP, ∑ x_1 ∈ range nP, ∑ x_2 ∈ range nP, ∑ x_3 ∈ range nP, Zf x x_1 x_2 x_3 * g2 m x x_1 x_2 x_3 + ∑ x ∈ range nP, ∑ x_1 ∈ range nP, ∑ x_2 ∈ range nP, ∑ x_3 ∈ range nP, Zf x x_1 x_2 x_3 * g2 m x x_1 x_2 x_3
  have g := sum_nonneg (s := range nY) fun x _ => gem m hu (M := nO) (n := nI) (χ := cM)
    (by simpa only [sum_product, cM, dl, kd_eq] using h.2.2.2.2.2.2.1) (xi x) (et · x)
  --> g : 0 ≤ ∑ i ∈ range nY, (quad nO (g1 m) (xi i) + 2 * ∑ I ∈ range nI, ((GB m nO) fun i_1 => xi i i_1.1 * et I i i_1.2) (cM I) + ∑ I ∈ range nI, ∑ J ∈ range nI, (∑ p ∈ range nO, et I i p * et J i p) * ((GB m nO) (cM I)) (cM J) + 42 * ∑ I ∈ range nI, quad nO (g1 m) (et I i))
  have e1 : ∑ x ∈ range nY, ∑ I ∈ range nI, GB m nO (fun i => xi x i.1 * et I x i.2) (cM I) = ∑ I ∈ range nI, GB m nO (tM I) (cM I) := by
    rw [sum_comm]; refine sum_congr rfl fun I _ => ?_
    --> I : ℕ;  x✝ : I ∈ range nI
    --> ⊢ ∑ x ∈ range nY, ((GB m nO) fun i => xi x i.1 * et I x i.2) (cM I) = ((GB m nO) (tM I)) (cM I)
    rw [← LinearMap.map_sum₂]; congr 2; ext; /-> x✝ : ℕ × ℕ  ⊢ (∑ i ∈ range nY, fun i_1 => xi i i_1.1 * et I i i_1.2) x✝ = tM I x✝ -/ simp [tM, tm]
  have e2 : ∑ x ∈ range nY, ∑ I ∈ range nI, ∑ J ∈ range nI, (∑ p ∈ range nO, et I x p * et J x p) * GB m nO (cM I) (cM J) = ∑ I ∈ range nI, ∑ J ∈ range nI, cc I J * GB m nO (cM I) (cM J) := by
    simp only [cc, sum_mul, sum_comm (s := range nY) (t := range nI)]
  have e3 : ∑ p ∈ range nO, ∑ q ∈ range nO, Pn p q * g1 m p q = ∑ x ∈ range nY, quad nO (g1 m) (xi x) + 42 * ∑ x ∈ range nY, ∑ I ∈ range nI, quad nO (g1 m) (et I x) := by
    simp only [Pn, quad, add_mul, sum_add_distrib, mul_sum, sum_mul, sum_comm (s := range nO) (t := range nY), sum_comm (s := range nO) (t := range nI), mul_assoc, mul_comm (g1 m _ _)]
  simp only [sum_add_distrib, ← mul_sum, e1, e2] at g
  --> g : 0 ≤ ∑ x ∈ range nY, quad nO (g1 m) (xi x) + 2 * ∑ I ∈ range nI, ((GB m nO) (tM I)) (cM I) + ∑ I ∈ range nI, ∑ J ∈ range nI, cc I J * ((GB m nO) (cM I)) (cM J) + 42 * ∑ i ∈ range nY, …
  simp only [QF, sum_add_distrib, ← mul_sum]
  --> ⊢ … ≤ ∑ x ∈ range 4, ∑ x_1 ∈ range (mK x), ∑ x_2 ∈ range (mK x), ZZ x x_1 x_2 * ((GB m nO) (HM x x_1)) (HM x x_2) + 2 * ∑ i ∈ range 4, ∑ x ∈ range nI, ((GB m nO) (gM x)) (cK i x) + 2 * ∑ i ∈ range 4, ∑ x ∈ range nI, ∑ x_1 ∈ range nI, cc x x_1 * ((GB m nO) (cK i x)) (cK i x_1) + …
  linarith
end
end

-- Module One
section
noncomputable section
open QM Finset Numerics
theorem gmul (i j g h) (x : Space) : uc i g * Real.exp (-ug i g * ‖x - ctr i‖ ^ 2) * (uc j h * Real.exp (-ug j h * ‖x - ctr j‖ ^ 2)) =
    pK i j g h * Real.exp (-pg i j g h * ‖x - !₂[pC i j g h 0, pC i j g h 1, 0]‖ ^ 2) := by
  have a := ug_pos i g; have b := ug_pos j h
  --> a : 0 ≤ ug i g;  b : 0 ≤ ug j h
  rw [mul_mul_mul_comm, pK, mul_assoc (uc i g * uc j h)]; congr 1
  --> ⊢ … * … = (if 0 < pg i j g h then Real.exp (-(ug i g * ug j h / pg i j g h) * ∑ k ∈ range 3, (Xn i k - Xn j k) ^ 2) else 1) * …
  by_cases p : 0 < pg i j g h
  --> p : 0 < pg i j g h
  · simp only [pC, if_pos p, ← Real.exp_add, nsq]; congr 1
    rw [pg] at p ⊢; simp [sum_range_succ, Xn2]; field_simp; /-> p : 0 < ug i g + ug j h  ⊢ (long) -/ ring
  --> p : ¬0 < pg i j g h
  · rw [if_neg p]; rw [pg] at p ⊢; /-> p : ¬0 < ug i g + ug j h  ⊢ … = 1 * Real.exp (-(ug i g + ug j h) * …) -/ simp [show ug i g = 0 by linarith, show ug j h = 0 by linarith]
theorem gd_odd (w : ℝ) (c : ℕ) (h : c % 2 = 1) : qm_gauss_derivative c w 0 = 0 := by
  induction c using Nat.strong_induction_on with
  | _ c ih =>
    rw [qm_gauss_derivative, if_neg (by omega)]; split_ifs
    · simp
    · simp [ih (c - 2) (by omega) (by omega)]
theorem gd2 (n w x) : qm_gauss_derivative (n + 2) w x = -2 * w * (x * qm_gauss_derivative (n + 1) w x + (n + 1) * qm_gauss_derivative n w x) := by
  rw [qm_gauss_derivative]; simp
theorem gdf_eq (n v x k) : gdf n v x k = k * qm_gauss_derivative n (-v / 2) x := by
  have g0 (w) : qm_gauss_derivative 0 w x = 1 := by rw [qm_gauss_derivative]; /-> ⊢ (if 0 = 0 then 1 else -2 * w * if 0 = 1 then x else x * qm_gauss_derivative (0 - 1) w x + ↑(0 - 1) * qm_gauss_derivative (0 - 2) w x) = 1 -/ simp
  have g1 (w) : qm_gauss_derivative 1 w x = -2 * w * x := by rw [qm_gauss_derivative]; /-> ⊢ (if 1 = 0 then 1 else -2 * w * if 1 = 1 then x else x * qm_gauss_derivative (1 - 1) w x + ↑(1 - 1) * qm_gauss_derivative (1 - 2) w x) = -2 * w * x -/ simp
  by_cases h : n < 6
  --> h : n < 6
  · interval_cases n <;> simp only [gd2, g0, g1, zero_add, Nat.reduceAdd] <;> simp [gdf, gdq, rn, -mul_eq_mul_left_iff] <;> ring
  --> h : ¬n < 6
  · rw [gdf, gdq]; /-> ⊢ (if n = 0 then k else if n < 4 then k * v * if n = 1 then x else if n = 2 then v * x * x + rn 1 else v * x * (v * x * x + rn 3) else if n = 4 then k * v * v * ((v * x * x + rn 6) * (v * x * x) + rn 3) else if n = 5 then k * v * v * v * x * ((v * x * x + rn 10) * (v * x * x) + rn 15) else …) = k * qm_gauss_derivative n (-v / 2) x -/ iterate 4 rw [if_neg (by omega)]
theorem Hfast_eq (i j g h s t a b c) : Hfast i j g h s t a b c = Hterm i j g h s t a b c := by
  have e (p q r : ℝ) : -(-2 * p * q * r) / 2 = p * q * r := by ring
  have f (p q r : ℝ) : 0.5 * (-2 * p * q * r) = -(p * q * r) := by ring
  simp only [Hfast, Hterm, gdf_eq, sp2, half, rn, e, f, Nat.cast_one, Nat.cast_zero]; ring
theorem Hterm_sym (i g h s t a b c) : Hterm i i g h s t a b c = Hterm i i h g s t a b c := by
  have p : pg i i g h = pg i i h g := add_comm _ _
  have q (k) : pC i i g h k = pC i i h g k := by rw [pC, pC, p, add_comm]
  have r : pK i i g h = pK i i h g := by rw [pK, pK, p, mul_comm (uc i g), mul_comm (ug i g)]
  simp only [Hterm, p, q, r]
theorem tri_sum (n) (f : ℕ → ℕ → ℝ) (s : ∀ g h, f g h = f h g) : ∑ g ∈ range n, (2 * ∑ h ∈ range g, f g h + f g g) = ∑ g ∈ range n, ∑ h ∈ range n, f g h := by
  induction n with
  | zero => simp
  | succ n ih => rw [sum_range_succ, ih]; simp only [sum_range_succ, sum_add_distrib, s _ n]; ring
theorem Hm_val (i j s t a b c) : Hm i j s t a b c = ∫ x, Up i x * Up j x * hermiteGauss (se s + se t) ![a, b, c] (PC s t - x) := by
  have p := sp_pos s t
  --> p : 0 < se s + se t
  have q (g h) : 0 ≤ pg i j g h := add_nonneg (ug_pos _ _) (ug_pos _ _)
  have e : Hm i j s t a b c = √Real.pi ^ 3 * ∑ g ∈ range (un i), ∑ h ∈ range (un j), Hterm i j g h s t a b c := by
    rw [Hm_eq, Hm_d]; simp only [Hfast_eq]; split_ifs with h e
    --> h : c % 2 = 1
    --> ⊢ 0 = √Real.pi ^ 3 * ∑ x ∈ range (un i), ∑ x_1 ∈ range (un j), Hterm i j x x_1 s t a b c
    · simp [Hterm, gd_odd _ c h]
    --> h : ¬c % 2 = 1;  e : i = j
    --> ⊢ √Real.pi ^ 3 * ∑ x ∈ range (un i), (2 * ∑ x_1 ∈ range x, Hterm i i x x_1 s t a b c + Hterm i i x x s t a b c) = √Real.pi ^ 3 * ∑ x ∈ range (un i), ∑ x_1 ∈ range (un j), Hterm i j x x_1 s t a b c
    · subst e; /-> q : ∀ (g h : ℕ), 0 ≤ pg i i g h  ⊢ … = √Real.pi ^ 3 * ∑ x ∈ range (un i), ∑ x_1 ∈ range (un i), Hterm i i x x_1 s t a b c -/ rw [tri_sum _ (fun g h => Hterm i i g h s t a b c) fun _ _ => Hterm_sym ..]
    --> h : ¬c % 2 = 1;  e : ¬i = j
    --> ⊢ √Real.pi ^ 3 * ∑ x ∈ range (un i), ∑ x_1 ∈ range (un j), Hterm i j x x_1 s t a b c = √Real.pi ^ 3 * ∑ x ∈ range (un i), ∑ x_1 ∈ range (un j), Hterm i j x x_1 s t a b c
    · rfl
  have I (g h) (C : Space) : Integrable fun x => Real.exp (-pg i j g h * ‖x - C‖ ^ 2) * hermiteGauss (se s + se t) ![a, b, c] (PC s t - x) :=
    (Rapid.slow_mul (by fun_prop (disch := assumption)) (slow_g (q g h) C)).integrable
  simp only [e, Up, Ur, sum_mul_sum, gmul]; simp only [sum_mul, mul_sum, mul_assoc (pK _ _ _ _)]
  --> ⊢ ∑ x ∈ range (un i), ∑ i_1 ∈ range (un j), √Real.pi ^ 3 * Hterm i j x i_1 s t a b c = ∫ (x : Space), ∑ x_1 ∈ range (un i), ∑ x_2 ∈ range (un j), pK i j x_1 x_2 * (Real.exp (-pg i j x_1 x_2 * ‖x - !₂[pC i j x_1 x_2 0, pC i j x_1 x_2 1, 0]‖ ^ 2) * …)
  rw [integral_finsetSum _ fun g _ => integrable_finsetSum _ fun h _ => (I g h _).const_mul _]; refine sum_congr rfl fun g _ => ?_
  --> g : ℕ;  x✝ : g ∈ range (un i)
  --> ⊢ ∑ i_1 ∈ range (un j), √Real.pi ^ 3 * Hterm i j g i_1 s t a b c = ∫ (a_1 : Space), ∑ i_1 ∈ range (un j), pK i j g i_1 * (Real.exp (-pg i j g i_1 * ‖a_1 - !₂[pC i j g i_1 0, pC i j g i_1 1, 0]‖ ^ 2) * hermiteGauss (se s + se t) ![a, b, c] (PC s t - a_1))
  rw [integral_finsetSum _ fun h _ => (I g h _).const_mul _]; refine sum_congr rfl fun h _ => ?_
  --> h : ℕ;  x✝ : h ∈ range (un j)
  --> ⊢ √Real.pi ^ 3 * Hterm i j g h s t a b c = ∫ (a_1 : Space), pK i j g h * (Real.exp (-pg i j g h * ‖a_1 - !₂[pC i j g h 0, pC i j g h 1, 0]‖ ^ 2) * …)
  rw [integral_const_mul, hermiteGauss_gaussian p (q g h)]
  --> ⊢ … = pK i j g h * (√(Real.pi / (se s + se t + pg i j g h)) ^ 3 * hermiteGauss ((se s + se t) * pg i j g h / (se s + se t + pg i j g h)) ![a, b, c] (PC s t - !₂[pC i j g h 0, pC i j g h 1, 0]))
  have z : sP s t 2 = 0 := by simp [sP, sx, Xn2]
  have r : 0 ≤ (se s + se t + pg i j g h)⁻¹ := by have := q g h; /-> this : 0 ≤ pg i j g h -/ positivity
  simp only [Hterm, sp, div_eq_mul_inv, one_mul, hermiteGauss, nsq, Fin.prod_univ_three]
  generalize (se s + se t + pg i j g h)⁻¹ = y at *
  --> y : ℝ;  r : 0 ≤ y  ⊢ (long)
  rw [Real.sqrt_mul Real.pi_pos.le, mul_pow, pow_succ (√y), Real.sq_sqrt r]
  simp [PC_ap, z, sq]; ring
def UG' (i s : ℕ) (l : Fin 3 → ℕ) : R1 := ⟨fun x => Up i x * GS s l x, (rapid_gto (se_pos s)).slow_mul (Up_slow i)⟩
theorem El_val (i j s t) (l m : ℕ → ℕ) : El i j s (l 0) (l 1) (l 2) t (m 0) (m 1) (m 2) = IP (UG' i s (l ·)) (UG' j t (m ·)) := by
  have e (a b c) : Hm (max i j) (min i j) (max s t) (min s t) a b c = Hm i j s t a b c := by
    have : PC t s = PC s t := by simp [PC, productCentre, add_comm]
    rcases le_total i j with h | h <;> rcases le_total s t with k | k <;> simp [h, k, Hm_val, this, add_comm (se t) (se s), mul_comm (Up j _) (Up i _)]
  rw [El]; split_ifs with o
  --> o : (l 2 + m 2) % 2 = 1  ⊢ 0 = (IP (UG' i s fun x => l ↑x)) (UG' j t fun x => m ↑x)
  · have p (i s) (l : ℕ → ℕ) (x) : (UG' i s (l ·)).1 (rf x) = (-1) ^ l 2 * (UG' i s (l ·)).1 x := by
      have n (j) : ‖rf x - ctr j‖ ^ 2 = ‖x - ctr j‖ ^ 2 := by rw [nsq, nsq]; /-> ⊢ (rf x - ctr j).ofLp 0 ^ 2 + (rf x - ctr j).ofLp 1 ^ 2 + (rf x - ctr j).ofLp 2 ^ 2 = (x - ctr j).ofLp 0 ^ 2 + (x - ctr j).ofLp 1 ^ 2 + (x - ctr j).ofLp 2 ^ 2 -/ simp [rf_ap, Xn2]
      simp only [UG', Up, Ur, GS, gto, n, Fin.prod_univ_three]; simp [rf_ap, Xn2]; rw [neg_pow (x 2)]; ring
    have k := int_invol rf (fun x => by ext k; fin_cases k <;> simp [rf_ap]) fun x => (UG' i s (l ·)).1 x * (UG' j t (m ·)).1 x
    --> k : ∫ (x : Space), ↑(UG' i s fun x => l ↑x) (rf x) * ↑(UG' j t fun x => m ↑x) (rf x) = ∫ (x : Space), ↑(UG' i s fun x => l ↑x) x * ↑(UG' j t fun x => m ↑x) x
    simp only [p, mul_mul_mul_comm ((-1 : ℝ) ^ l 2), ← pow_add, (Nat.odd_iff.2 o).neg_one_pow, integral_const_mul] at k
    --> k : -1 * ∫ (a : Space), ↑(UG' i s fun x => l ↑x) a * ↑(UG' j t fun x => m ↑x) a = …
    rw [IP_ap]; /-> ⊢ 0 = ∫ (x : Space), ↑(UG' i s fun x => l ↑x) x * ↑(UG' j t fun x => m ↑x) x -/ linarith only [k]
  --> o : ¬(l 2 + m 2) % 2 = 1
  --> ⊢ ∑ a ∈ range (l 0 + m 0 + 1), Ec s (l 0) t (m 0) 0 a * ∑ b ∈ range (l 1 + m 1 + 1), Ec s (l 1) t (m 1) 1 b * ∑ c ∈ range (l 2 + m 2 + 1), Ec s (l 2) t (m 2) 2 c * Hm (max i j) (min i j) (max s t) (min s t) a b c = …
  simp only [e]; simp only [IP_ap, UG', GS, mul_mul_mul_comm (Up i _)]
  --> ⊢ ∑ x ∈ range (l 0 + m 0 + 1), Ec s (l 0) t (m 0) 0 x * ∑ x_1 ∈ range (l 1 + m 1 + 1), Ec s (l 1) t (m 1) 1 x_1 * ∑ x_2 ∈ range (l 2 + m 2 + 1), Ec s (l 2) t (m 2) 2 x_2 * Hm i j s t x x_1 x_2 = ∫ (x : Space), Up i x * Up j x * (gto (se s) (ctr (sc s)) (fun x => l ↑x) x * gto (se t) (ctr (sc t)) (fun x => m ↑x) x)
  rw [gto_potential (V := fun x => Up i x * Up j x) (sp_pos s t) ((Up_slow i).mul (Up_slow j)).weight, hS_eq]
  --> ⊢ … = ∑ a ∈ range (l ↑0 + m ↑0 + 1), Ec s (l ↑0) t (m ↑0) 0 a * ∑ b ∈ range (l ↑1 + m ↑1 + 1), Ec s (l ↑1) t (m ↑1) 1 b * ∑ c ∈ range (l ↑2 + m ↑2 + 1), Ec s (l ↑2) t (m ↑2) 2 c * ∫ (x : Space), Up i x * Up j x * hermiteGauss (se s + se t) ![a, b, c] (productCentre (se s) (ctr (sc s)) (se t) (ctr (sc t)) - x)
  simp only [Hm_val]; /-> ⊢ ∑ x ∈ range (l 0 + m 0 + 1), Ec s (l 0) t (m 0) 0 x * ∑ x_1 ∈ range (l 1 + m 1 + 1), Ec s (l 1) t (m 1) 1 x_1 * ∑ x_2 ∈ range (l 2 + m 2 + 1), Ec s (l 2) t (m 2) 2 x_2 * ∫ (x_3 : Space), Up i x_3 * Up j x_3 * hermiteGauss (se s + se t) ![x, x_1, x_2] (PC s t - x_3) = … -/ rfl
def Dd (o a : ℕ) : R1 := ∑ r ∈ range 10, tc o a r • UG' (min r 3) (bs a) (tl a r ·)
theorem Gq_val (o a p b) : Gq o a p b = IP (Dd o a) (Dd p b) := by
  rw [Dd, LinearMap.map_sum₂]; simp only [Gq, skip0, LinearMap.map_smul₂, smul_eq_mul]
  --> ⊢ ∑ x ∈ range 10, tc o a x * ∑ x_1 ∈ range 10, tc p b x_1 * El (min x 3) (min x_1 3) (bs a) (tl a x 0) (tl a x 1) (tl a x 2) (bs b) (tl b x_1 0) (tl b x_1 1) (tl b x_1 2) = ∑ x ∈ range 10, tc o a x * (IP (UG' (min x 3) (bs a) fun x_1 => tl a x ↑x_1)) (Dd p b)
  simp only [Dd, map_sum, map_smul, smul_eq_mul, El_val _ _ _ _ (tl a _) (tl b _)]
def pot (o : ℕ) (x : Space) : ℝ := ∑ j ∈ range 4, wt o j * Up j x
@[fun_prop] theorem pot_w (o) : Weight (pot o) := by unfold pot; /-> ⊢ Weight fun x => ∑ j ∈ range 4, wt o j * Up j x -/ fun_prop
theorem Dd_ap (o a x) : (Dd o a).1 x = -kin o * lap (pr a).1 x + pot o x * (pr a).1 x := by
  simp only [pr, GS, lap_gto]
  simp [Dd, sum_range_succ, Fin.sum_univ_three, tc, tl, UG', GS, gto, Fin.prod_univ_three, pot, Up3]
  ring
theorem Dd4 (a) : Dd 4 a = pr a := by ext x; /-> x : Space  ⊢ ↑(Dd 4 a) x = ↑(pr a) x -/ simp [Dd_ap, kin, pot, wt, kd_eq, Up3]
def TS : Submodule ℝ R1 where
  carrier := {f | Trial f.1}
  add_mem' {f g} (hf : Trial f.1) (hg : Trial g.1) := hf.add hg
  zero_mem' := Trial.zero
  smul_mem' c f (hf : Trial f.1) := hf.const_mul c
def AF (o : ℕ) (f g : Space → ℝ) : ℝ := kin o * (∑ k, ∫ x, pd (unit k) f x * pd (unit k) g x) + ∫ x, pot o x * (f x * g x)
theorem AF_form (o) : IsForm Trial (AF o) := by
  have := ((isL2Form_form₁ (Weight.const 0)).toIsForm.mul (2 * kin o)).add (isForm_potential (pot_w o))
  --> this : IsForm Trial fun f g => 2 * kin o * form₁ (fun x => 0) f g + ∫ (x : Space), pot o x * (f x * g x)
  have e (f g) (hf : Trial f) (hg : Trial g) : AF o f g = 2 * kin o * form₁ (fun _ => 0) f g + ∫ x, pot o x * (f x * g x) := by
    rw [form₁_eq (.const 0) hf hg, AF, ← sum_div]; simp; /-> ⊢ kin o * ∑ k, ∫ (x : Space), pd (unit k) f x * pd (unit k) g x = 2 * kin o * ((∑ i, ∫ (x : Space), pd (unit i) f x * pd (unit i) g x) / 2) -/ ring
  --> e : ∀ (f g : Space → ℝ), Trial f → Trial g → AF o f g = 2 * kin o * form₁ (fun x => 0) f g + ∫ (x : Space), pot o x * (f x * g x)
  exact ⟨this.1, fun f g hf hg => by rw [e f g hf hg, e g f hg hf]; exact this.symm f g hf hg, fun f hf t a b ha hb => by
    --> f : Space → ℝ;  hf : Trial f;  t : ℝ;  a b : Space → ℝ;  ha : Trial a;  hb : Trial b
    --> ⊢ AF o f (t • a + b) = t * AF o f a + AF o f b
    rw [e _ _ hf ha, e _ _ hf hb, e _ _ hf (this.closed t a b ha hb)]; /-> ⊢ 2 * kin o * form₁ (fun x => 0) f (t • a + b) + ∫ (x : Space), pot o x * (f x * (t • a + b) x) = t * (2 * kin o * form₁ (fun x => 0) f a + ∫ (x : Space), pot o x * (f x * a x)) + (2 * kin o * form₁ (fun x => 0) f b + ∫ (x : Space), pot o x * (f x * b x)) -/ exact this.linear f hf t a b ha hb⟩
theorem AF_pr (o a) {u : R1} (hu : Trial u.1) : AF o (pr a).1 u.1 = IP (Dd o a) u := by
  have t := pr_trial a
  --> t : Trial ↑(pr a)
  have l : Trial (lap (pr a).1) := by have := se_pos (bs a); simp only [pr, GS]; /-> this : 0 < se (bs a)  ⊢ Trial (lap (gto (se (bs a)) (ctr (sc (bs a))) fun k => bl a ↑k)) -/ fun_prop (disch := assumption)
  have s : ContDiff ℝ 2 (pr a).1 := contDiff_gto
  simp only [IP_ap, Dd_ap]; generalize (pr a).1 = f at *; generalize u.1 = g at *
  --> f : Space → ℝ;  t : Trial f;  l : Trial (lap f);  s : ContDiff ℝ 2 f;  g : Space → ℝ;  hu : Trial g
  --> ⊢ AF o f g = ∫ (x : Space), (-kin o * lap f x + pot o x * f x) * g x
  generalize hL : lap f = L at *
  --> L : Space → ℝ;  hL : lap f = L;  l : Trial L
  --> ⊢ AF o f g = ∫ (x : Space), (-kin o * L x + pot o x * f x) * g x
  have G := green₁ (v := fun _ => 0) (h := fun x => (-1 / 2) * L x) [] (.const 0) t hu (by fun_prop) (fun _ _ => s.contDiffAt) (by intros; rw [hL]; /-> x✝ : Space;  a✝ : x✝ ∉ []  ⊢ -L x✝ / 2 + 0 * f x✝ = -1 / 2 * L x✝ -/ ring)
  --> G : form₁ (fun x => 0) f g = ∫ (x : Space), -1 / 2 * L x * g x
  rw [form₁_eq (.const 0) t hu, ← sum_div] at G
  --> G : (∑ i, ∫ (x : Space), pd (unit i) f x * pd (unit i) g x) / 2 + ∫ (x : Space), 0 * (f x * g x) = ∫ (x : Space), -1 / 2 * L x * g x
  simp only [add_mul, mul_assoc]; rw [integral_add (by fun_prop) (by fun_prop), AF]
  --> ⊢ (kin o * ∑ k, ∫ (x : Space), pd (unit k) f x * pd (unit k) g x) + ∫ (x : Space), pot o x * (f x * g x) = (∫ (a : Space), -kin o * (L a * g a)) + ∫ (a : Space), pot o a * (f a * g a)
  simp only [mul_assoc, integral_const_mul] at G ⊢; /-> G : … + 0 * ∫ (a : Space), f a * g a = -1 / 2 * ∫ (a : Space), L a * g a  ⊢ … = (-kin o * ∫ (a : Space), L a * g a) + … -/ linear_combination 2 * kin o * G
def Sd (o : ℕ) (z a : R1) : Prop := Trial z.1 ∧ ∀ u : R1, Trial u.1 → AF o z.1 u.1 = IP a u
theorem Sd_sum {o n} {c : ℕ → ℝ} {z a : ℕ → R1} (h : ∀ i < n, c i = 0 ∨ Sd o (z i) (a i)) : Sd o (∑ i ∈ range n, c i • z i) (∑ i ∈ range n, c i • a i) := by
  have F := AF_form o
  --> F : IsForm Trial (AF o)
  induction n with
  --> h : ∀ i < 0, c i = 0 ∨ Sd o (z i) (a i)  ⊢ Sd o (∑ i ∈ range 0, c i • z i) (∑ i ∈ range 0, c i • a i)
  | zero => exact ⟨Trial.zero, fun u _ => by simp [AF, pd]⟩
  | succ n ih =>
    --> ih : (∀ i < n, c i = 0 ∨ Sd o (z i) (a i)) → Sd o (∑ i ∈ range n, c i • z i) (∑ i ∈ range n, c i • a i)
    --> h : ∀ i < n + 1, c i = 0 ∨ Sd o (z i) (a i)
    --> ⊢ Sd o (∑ i ∈ range (n + 1), c i • z i) (∑ i ∈ range (n + 1), c i • a i)
    have ih := ih fun i hi => h i (by omega)
    --> ih : Sd o (∑ i ∈ range n, c i • z i) (∑ i ∈ range n, c i • a i)
    rw [sum_range_succ_comm, sum_range_succ_comm]
    --> ⊢ Sd o (c n • z n + ∑ x ∈ range n, c x • z x) (c n • a n + ∑ x ∈ range n, c x • a x)
    rcases h n (by omega) with e | e
    --> e : c n = 0
    · simpa [e] using ih
    --> e : Sd o (z n) (a n)
    have t := F.closed (c n) _ _ e.1 ih.1
    --> t : Trial (c n • ↑(z n) + ↑(∑ i ∈ range n, c i • z i))
    refine ⟨t, fun u hu => (F.symm _ _ t hu).trans ?_⟩
    --> u : ↥R1;  hu : Trial ↑u
    --> ⊢ AF o (↑u) (c n • ↑(z n) + ↑(∑ i ∈ range n, c i • z i)) = (IP (c n • a n + ∑ x ∈ range n, c x • a x)) u
    rw [F.linear _ hu _ _ _ e.1 ih.1, F.symm _ _ hu e.1, F.symm _ _ hu ih.1, e.2 u hu, ih.2 u hu]; /-> ⊢ c n * (IP (a n)) u + (IP (∑ i ∈ range n, c i • a i)) u = (IP (c n • a n + ∑ x ∈ range n, c x • a x)) u -/ simp
def cz (c : ℕ → ℝ) : R1 := ∑ d ∈ range nD, c d • pr (da d)
def cD (c : ℕ → ℝ) : R1 := ∑ d ∈ range nD, c d • Dd (dt d) (da d)
theorem Sd_c {o} {c : ℕ → ℝ} (h : ∀ d < nD, c d = 0 ∨ dt d = o) : Sd o (cz c) (cD c) :=
  Sd_sum fun d hd => (h d hd).imp_right fun e => ⟨pr_trial _, fun u hu => by rw [e, AF_pr o _ hu]⟩
theorem zD (a b : ℕ → ℝ) : ∑ e ∈ range nD, b e * ∑ d ∈ range nD, a d * Gs e d = IP (cz a) (cD b) := by
  rw [cD, map_sum]; /-> ⊢ ∑ e ∈ range nD, b e * ∑ d ∈ range nD, a d * Gs e d = ∑ x ∈ range nD, (IP (cz a)) (b x • Dd (dt x) (da x)) -/ simp [cz, Gs, Gq_val, Dd4, -mul_eq_mul_left_iff]
theorem DD (a b : ℕ → ℝ) : ∑ e ∈ range nD, b e * ∑ d ∈ range nD, a d * Gd e d = IP (cD a) (cD b) := by
  have g (e d) : Gd e d = IP (Dd (dt d) (da d)) (Dd (dt e) (da e)) := by
    simp only [Gd, Gt, Gq_val]; /-> ⊢ (if e ≤ d then if e ≤ d then … else 0 else if d ≤ e then (IP (Dd (dt e) (da e))) (Dd (dt d) (da d)) else 0) = (IP (Dd (dt d) (da d))) (Dd (dt e) (da e)) -/ split_ifs <;> first | rfl | omega | exact IP_comm _ _
  rw [cD.eq_1 b, map_sum]; /-> ⊢ ∑ e ∈ range nD, b e * ∑ d ∈ range nD, a d * Gd e d = ∑ x ∈ range nD, (IP (cD a)) (b x • Dd (dt x) (da x)) -/ simp [cD, g]
def vv (p : ℕ) := cD (Vc p)
theorem pot_j {j} (hj : j < 3) (x) : pot j x = shf j + Up j x := by
  interval_cases j <;> simp [pot, wt, sum_range_succ, kd_eq, Up3, add_comm]
theorem pot_3 (x) : pot 3 x = Up 0 x + Up 1 x + Up 2 x + wt 3 3 := by simp [pot, wt, sum_range_succ, Up3]
theorem crude (hp : NP.Facts) (h : NO.Facts) {j} (hj : j < 3) {u : R1} (hu : Trial u.1) : 0 ≤ AF j u.1 u.1 + ∑ i ∈ range (bn j), IP (vv (oO + (bo j + i))) u ^ 2 := by
  have kp := (hp.1.2.2.2.1 j hj).1
  --> kp : 0 < kind j
  have S (i) (hi : i < bn j) := Sd_c (h.2.1.2 j hj i hi).2
  --> S : ∀ i < bn j, Sd j (cz (Vc (oO + (bo j + i)))) (cD (Vc (oO + (bo j + i))))
  have f : IndexLE Trial (fun f => AF j f f) (bn j) := IndexLE.mono (few hp hj) fun f hf => ⟨hf, fun p => by
    --> f : Space → ℝ;  hf : Trial f
    --> p : 0 ≤ form₁ (fun x => vr j ‖x - ctr j‖) f f - 0 * ∫ (x : Space), f x ^ 2  ⊢ 0 ≤ AF j f f
    refine (mul_nonneg (by positivity : 0 ≤ 2 * kind j) p).trans_eq ?_
    --> ⊢ 2 * kind j * (form₁ (fun x => vr j ‖x - ctr j‖) f f - 0 * ∫ (x : Space), f x ^ 2) = AF j f f
    rw [form₁_eq (vr_w j) hf hf]
    --> ⊢ 2 * kind j * ((∑ k, (∫ (x : Space), pd (unit k) f x * pd (unit k) f x) / 2 + ∫ (x : Space), vr j ‖x - ctr j‖ * (f x * f x)) - 0 * ∫ (x : Space), f x ^ 2) = AF j f f
    simp only [AF, pot_j hj, vr, div_mul_eq_mul_div, integral_div, ← sum_div, kin, if_pos hj, Up]; field_simp; /-> ⊢ ((kind j * ∑ x, ∫ (x_1 : Space), pd (unit x) f x_1 ^ 2) + ∫ (a : Space), (shf j + Ur j ‖a - ctr j‖) * f a ^ 2) - 2 * kind j * 0 * ∫ (x : Space), f x ^ 2 = (kind j * ∑ x, ∫ (x_1 : Space), pd (unit x) f x_1 ^ 2) + ∫ (a : Space), (shf j + Ur j ‖a - ctr j‖) * f a ^ 2 -/ ring⟩
  refine ((AF_form j).finite_rank_le (d := fun _ => 1) f (fun i hi => (S i hi).1) (by simp) (psd_congr (h.2.2.1 j hj) fun a ha b hb => ?_) _ hu).trans_eq ?_
  --> a : ℕ;  ha : a < bn j;  b : ℕ;  hb : b < bn j
  --> ⊢ (-∑ d ∈ range nD, if Vc (oO + (bo j + b)) d = 0 then 0 else Vc (oO + (bo j + b)) d * TW (bo j + a) d) - kd a b = -AF j ↑(cz (Vc (oO + (bo j + a)))) ↑(cz (Vc (oO + (bo j + b)))) - if a = b then 1 else 0
  · rw [(AF_form j).symm _ _ (S a ha).1 (S b hb).1, (S b hb).2 _ (S a ha).1, IP_comm]; /-> ⊢ … = -(IP (cz (Vc (oO + (bo j + a))))) (cD (Vc (oO + (bo j + b)))) - if a = b then 1 else 0 -/ simp only [TW, skip0, zD, kd_eq]
  --> ⊢ AF j ↑u ↑u + ∑ i ∈ range (bn j), AF j ↑(cz (Vc (oO + (bo j + i)))) ↑u ^ 2 / 1 = …
  · congr 1; /-> ⊢ ∑ i ∈ range (bn j), AF j ↑(cz (Vc (oO + (bo j + i)))) ↑u ^ 2 / 1 = ∑ i ∈ range (bn j), (IP (vv (oO + (bo j + i)))) u ^ 2 -/ exact sum_congr rfl fun i hi => by rw [(S i (mem_range.1 hi)).2 u hu, div_one, vv]
theorem AF3 (u : R1) : AF 3 u.1 u.1 = ∑ j ∈ range 3, AF j u.1 u.1 + dlt * IP u u := by
  have e (x) : pot 3 x = pot 0 x + pot 1 x + pot 2 x + dlt := by simp [pot_3, pot_j, wt]; /-> ⊢ Up 0 x + Up 1 x + Up 2 x + (shf 0 + shf 1 + shf 2 + dlt) = shf 0 + Up 0 x + (shf 1 + Up 1 x) + (shf 2 + Up 2 x) + dlt -/ ring
  have r := rap u
  --> r : Rapid ↑u
  simp only [IP_ap, AF, e, add_mul, sum_range_succ]; generalize u.1 = f at *
  --> f : Space → ℝ;  r : Rapid f  ⊢ (long)
  simp (disch := fun_prop) only [integral_add, integral_const_mul]; simp [kin]; ring
theorem IPq (n) (x : ℕ → ℝ) (f g : ℕ → R1) : quad n (fun i j => IP (f i) (g j)) x = IP (∑ i ∈ range n, x i • f i) (∑ i ∈ range n, x i • g i) := by
  rw [LinearMap.map_sum₂]; simp only [map_sum, map_smul, LinearMap.smul_apply, smul_eq_mul]
  --> ⊢ … = ∑ x_1 ∈ range n, ∑ x_2 ∈ range n, x x_2 * (x x_1 * (IP (f x_1)) (g x_2))
  exact sum_congr rfl fun _ _ => sum_congr rfl fun _ _ => by ring
theorem one_A (hp : NP.Facts) (h : NO.Facts) {u : R1} (hu : Trial u.1) : quad oO AM (fun p => IP (vv p) u) ≤ AF 3 u.1 u.1 := by
  set y := fun p => IP (vv p) u with hy
  --> ⊢ quad oO AM y ≤ AF 3 ↑u ↑u
  have S := Sd_sum (c := y) fun p hp => .inr (Sd_c (h.2.1.1 p hp))
  --> S : Sd 3 (∑ i ∈ range nV, y i • cz (Zc i)) (∑ i ∈ range nV, y i • cD (Zc i))
  have Q := quad_le h.2.2.2.2.1 y
  --> Q : quad nV (fun i j => if i < oO ∧ j < oO then AM i j else 0) y ≤ quad nV Qy y
  have c : quad nV (fun p q => if p < oO ∧ q < oO then AM p q else 0) y = quad oO AM y := by
    simp only [quad, mul_ite, ite_mul, mul_zero, zero_mul]; /-> ⊢ (∑ x ∈ range nV, ∑ x_1 ∈ range nV, if x < oO ∧ x_1 < oO then y x * AM x x_1 * y x_1 else 0) = ∑ i ∈ range oO, ∑ j ∈ range oO, y i * AM i j * y j -/ exact sum_cut2 h.1.1 _
  rw [c] at Q; refine Q.trans ?_; clear Q c
  --> ⊢ quad nV Qy y ≤ AF 3 ↑u ↑u
  change quad nV (fun p q => Qy p q) y ≤ _
  --> ⊢ quad nV (fun p q => Qy p q) y ≤ AF 3 ↑u ↑u
  simp only [Qy, TZ, TR, skip0, zD, DD]
  --> ⊢ quad nV (fun p q => (IP (cz (Zc p))) (cD (Zc q)) - ∑ j ∈ range 3, ∑ i ∈ range (bn j), Yv p (oO + (bo j + i)) * Yv q (oO + (bo j + i)) + 2 * ∑ r ∈ range nV, Lam p r * Yv q r - 1 / dlt * (IP (cD (Rs p))) (cD (Rs q))) y ≤ AF 3 ↑u ↑u
  simp only [quad_sub, quad_add, quad_mul, quad_sum, quad_outer, IPq]
  --> ⊢ (IP (∑ i ∈ range nV, y i • cz (Zc i))) (∑ i ∈ range nV, y i • cD (Zc i)) - ∑ x ∈ range 3, ∑ x_1 ∈ range (bn x), (∑ i ∈ range nV, Yv i (oO + (bo x + x_1)) * y i) * ∑ i ∈ range nV, Yv i (oO + (bo x + x_1)) * y i + 2 * ∑ x ∈ range nV, (∑ i ∈ range nV, Lam i x * y i) * ∑ i ∈ range nV, Yv i x * y i - 1 / dlt * (IP (∑ i ∈ range nV, y i • cD (Rs i))) (∑ i ∈ range nV, y i • cD (Rs i)) ≤ AF 3 ↑u ↑u
  set z := ∑ i ∈ range nV, y i • cz (Zc i) with hz
  --> ⊢ (IP z) (∑ i ∈ range nV, y i • cD (Zc i)) - … + … - … ≤ AF 3 ↑u ↑u
  set a := ∑ i ∈ range nV, y i • cD (Zc i) with ha
  --> ⊢ (IP z) a - … + … - … ≤ AF 3 ↑u ↑u
  have Y (r) (hr : r < nV) : ∑ q ∈ range nV, Yv q r * y q = IP (vv r) (u - z) := by
    simp only [Yv, TZ, skip0, zD, sub_mul, sum_sub_distrib, map_sub]; congr 1
    --> ⊢ ∑ x ∈ range nV, kd x r * y x = (IP (vv r)) u
    · simp [kd_eq, hr, hy]
    --> ⊢ ∑ x ∈ range nV, (IP (cz (Zc x))) (cD (Vc r)) * y x = (IP (vv r)) z
    · simp only [hz, map_sum, map_smul, smul_eq_mul, vv, IP_comm (cz _), mul_comm]
  have R : ∑ i ∈ range nV, y i • cD (Rs i) = a - ∑ r ∈ range nV, (∑ p ∈ range nV, Lam p r * y p) • vv r := by
    have e (p) : cD (Rs p) = cD (Zc p) - ∑ r ∈ range nV, Lam p r • vv r := by
      simp only [vv, cD, Rs, smul_sum]; rw [sum_comm, ← sum_sub_distrib]; refine sum_congr rfl fun d _ => ?_
      --> d : ℕ;  x✝ : d ∈ range nD
      --> ⊢ (Zc p d - ∑ r ∈ range nV, Lam p r * Vc r d) • Dd (dt d) (da d) = Zc p d • Dd (dt d) (da d) - ∑ x ∈ range nV, Lam p x • Vc x d • Dd (dt d) (da d)
      ext x; /-> x : Space  ⊢ ↑(… • Dd (dt d) (da d)) x = ↑(Zc p d • Dd (dt d) (da d) - …) x -/ simp [sub_mul, sum_mul, mul_assoc]
    simp only [e, smul_sub, sum_sub_distrib, smul_sum, sum_smul, smul_smul, ha]; rw [sum_comm]; /-> ⊢ ∑ x ∈ range nV, y x • cD (Zc x) - ∑ y_1 ∈ range nV, ∑ x ∈ range nV, (y x * Lam x y_1) • vv y_1 = ∑ i ∈ range nV, y i • cD (Zc i) - ∑ x ∈ range nV, ∑ i ∈ range nV, (Lam i x * y i) • vv x -/ simp only [mul_comm]
  generalize ∑ i ∈ range nV, y i • cD (Rs i) = ρ at *
  --> ρ : ↥R1;  R : ρ = a - ∑ r ∈ range nV, (∑ p ∈ range nV, Lam p r * y p) • vv r
  --> ⊢ … - 1 / dlt * (IP ρ) ρ ≤ AF 3 ↑u ↑u
  have L : ∑ r ∈ range nV, (∑ p ∈ range nV, Lam p r * y p) * ∑ q ∈ range nV, Yv q r * y q = IP a (u - z) - IP ρ (u - z) := by
    rw [R, LinearMap.map_sub₂, sub_sub_cancel, LinearMap.map_sum₂]; /-> ⊢ … = ∑ i ∈ range nV, (IP ((∑ p ∈ range nV, Lam p i * y p) • vv i)) (u - z) -/ exact sum_congr rfl fun r hr => by rw [Y r (mem_range.1 hr), LinearMap.map_smul₂]; /-> r : ℕ;  hr : r ∈ range nV  ⊢ (∑ p ∈ range nV, Lam p r * y p) * (IP (vv r)) (u - z) = (∑ p ∈ range nV, Lam p r * y p) • (IP (vv r)) (u - z) -/ rfl
  rw [L, sum_congr (s₁ := range 3) rfl fun j hj => sum_congr rfl fun i hi => by rw [Y _ (h.2.1.2 j (mem_range.1 hj) i (mem_range.1 hi)).1, ← sq]]
  --> ⊢ (IP z) a - ∑ j ∈ range 3, ∑ i ∈ range (bn j), (IP (vv (oO + (bo j + i)))) (u - z) ^ 2 + 2 * ((IP a) (u - z) - (IP ρ) (u - z)) - 1 / dlt * (IP ρ) ρ ≤ AF 3 ↑u ↑u
  clear L R Y; clear_value z a; clear hz ha
  have hr : Trial (u - z).1 := TS.sub_mem hu S.1
  have e : u.1 = (1 : ℝ) • z.1 + (u - z).1 := by simp
  generalize u - z = r at *
  --> r : ↥R1;  hr : Trial ↑r;  e : ↑u = 1 • ↑z + ↑r
  --> ⊢ (IP z) a - ∑ j ∈ range 3, ∑ i ∈ range (bn j), (IP (vv (oO + (bo j + i)))) r ^ 2 + 2 * ((IP a) r - (IP ρ) r) - 1 / dlt * (IP ρ) ρ ≤ AF 3 ↑u ↑u
  have F := AF_form 3
  --> F : IsForm Trial (AF 3)
  have k (f) (hf : Trial f) : AF 3 f u.1 = AF 3 f z.1 + AF 3 f r.1 := by rw [e, F.linear f hf _ _ _ S.1 hr, one_mul]
  rw [k _ hu, F.symm _ _ hu S.1, F.symm _ _ hu hr, k _ S.1, k _ hr, F.symm _ _ hr S.1, S.2 _ S.1, S.2 _ hr, AF3 r, IP_comm z]
  --> ⊢ (IP a) z - … + 2 * ((IP a) r - (IP ρ) r) - 1 / dlt * (IP ρ) ρ ≤ (IP a) z + (IP a) r + ((IP a) r + (∑ j ∈ range 3, AF j ↑r ↑r + dlt * (IP r) r))
  have C := sum_nonneg (s := range 3) fun j hj => crude hp h (mem_range.1 hj) hr
  --> C : 0 ≤ ∑ i ∈ range 3, (AF i ↑r ↑r + ∑ i_1 ∈ range (bn i), (IP (vv (oO + (bo i + i_1)))) r ^ 2)
  rw [sum_add_distrib] at C
  --> C : 0 ≤ ∑ x ∈ range 3, AF x ↑r ↑r + ∑ x ∈ range 3, ∑ i ∈ range (bn x), (IP (vv (oO + (bo x + i)))) r ^ 2
  have d := hp.1.2.1
  --> d : 0 < dlt
  have P : 0 ≤ dlt * IP r r + 2 * IP ρ r + 1 / dlt * IP ρ ρ := (div_nonneg (IP_pos (dlt • r + ρ)) d.le).trans_eq (by
    --> ⊢ (IP (dlt • r + ρ)) (dlt • r + ρ) / dlt = dlt * (IP r) r + 2 * (IP ρ) r + 1 / dlt * (IP ρ) ρ
    simp [IP_comm r ρ]; field_simp; /-> ⊢ dlt * (dlt * (IP r) r + (IP ρ) r) + (dlt * (IP ρ) r + (IP ρ) ρ) = dlt * (dlt * (IP r) r + (IP ρ) r * 2) + (IP ρ) ρ -/ ring)
  linarith
def vT (x : Space) : ℝ := ∑ j ∈ range 3, (Zn j * softCoulomb (nu j) ‖x - ctr j‖ - Zn j / ‖x - ctr j‖)
@[fun_prop] theorem vT_w : Weight vT := by unfold vT; fun_prop
theorem A_le (hp : NP.Facts) {u : Space → ℝ} (hu : Test u) : AF 3 u u ≤ form₁ vT u u + wt 3 3 * ∫ x, u x ^ 2 := by
  have H (j) := mul_le_mul_of_nonneg_left (hardy hu (ctr j)) hp.1.1.le
  --> H : ∀ (j : ℕ), kap * ∫ (x : Space), 1 / ‖x - ctr j‖ ^ 2 * u x ^ 2 ≤ kap * (4 * ∫ (x : Space), gradSq u x)
  have g : ∑ k, ∫ x, pd (unit k) u x * pd (unit k) u x = ∫ x, gradSq u x := by
    simp (disch := fun_prop) only [gradSq, sq, integral_finsetSum]
  have p : 0 ≤ ∫ x, gradSq u x := integral_nonneg fun _ => by unfold gradSq; /-> x✝ : Space  ⊢ 0 x✝ ≤ ∑ k, pd (unit k) u x✝ ^ 2 -/ positivity
  have m : ∫ x, pot 3 x * (u x * u x) ≤ ∫ x, (vT x * u x ^ 2 + wt 3 3 * u x ^ 2 + ∑ j ∈ range 3, kap * (1 / ‖x - ctr j‖ ^ 2 * u x ^ 2)) := by
    refine integral_mono_ae (by fun_prop) (by fun_prop) ?_
    --> ⊢ (fun x => pot 3 x * (u x * u x)) ≤ᵐ[volume] fun x => …
    filter_upwards [ae_all_iff.2 fun j => volume.ae_ne (ctr j)] with x hx
    --> x : Space;  hx : ∀ (i : ℕ), x ≠ ctr i  ⊢ pot 3 x * (u x * u x) ≤ …
    have l (j) (hj : j < 3) := mul_le_mul_of_nonneg_right (Ur_le hp hj (norm_pos_iff.2 (sub_ne_zero.2 (hx j)))) (sq_nonneg (u x))
    --> l : ∀ j < 3, Ur j ‖x - ctr j‖ * u x ^ 2 ≤ (kap / ‖x - ctr j‖ ^ 2 + -Zn j / ‖x - ctr j‖ + Zn j * softCoulomb (nu j) ‖x - ctr j‖) * u x ^ 2
    simp only [pot_3, vT, sum_range_succ, sum_range_zero, Up]
    linear_combination l 0 (by omega) + l 1 (by omega) + l 2 (by omega)
  simp (disch := fun_prop) only [integral_add, integral_finsetSum, integral_const_mul] at m
  --> m : … ≤ ((∫ (a : Space), vT a * u a ^ 2) + wt 3 3 * ∫ (a : Space), u a ^ 2) + ∑ x ∈ range 3, kap * ∫ (a : Space), 1 / ‖a - ctr x‖ ^ 2 * u a ^ 2
  simp only [sum_range_succ, sum_range_zero] at m
  --> m : … ≤ … + (((0 + kap * ∫ (a : Space), 1 / ‖a - ctr 0‖ ^ 2 * u a ^ 2) + kap * ∫ (a : Space), 1 / ‖a - ctr 1‖ ^ 2 * u a ^ 2) + kap * ∫ (a : Space), 1 / ‖a - ctr 2‖ ^ 2 * u a ^ 2)
  rw [AF, g, form₁_self vT_w hu.trial]
  --> ⊢ (kin 3 * ∫ (x : Space), gradSq u x) + ∫ (x : Space), pot 3 x * (u x * u x) ≤ ((∫ (x : Space), gradSq u x) / 2 + ∫ (x : Space), vT x * u x ^ 2) + wt 3 3 * ∫ (x : Space), u x ^ 2
  linarith [H 0, H 1, H 2, mul_le_mul_of_nonneg_right hp.1.2.2.1 p]
theorem vv_eq (h : NO.Facts) {p} (hp : p < oO) : vv p = ∑ a ∈ range oN, Oc p a • pr a := by
  rw [← sum_cut h.1.2.1, vv, cD]; refine sum_congr rfl fun d hd => ?_
  --> d : ℕ;  hd : d ∈ range nD  ⊢ Vc p d • Dd (dt d) (da d) = if d < oN then Oc p d • pr d else 0
  rw [h.1.2.2.2 p hp d (mem_range.1 hd)]; split_ifs with e
  --> e : d < oN  ⊢ Oc p d • Dd (dt d) (da d) = Oc p d • pr d
  · simp only [h.1.2.2.1 d e, Dd4]
  --> e : ¬d < oN  ⊢ 0 • Dd (dt d) (da d) = 0
  · simp
theorem vv_gram (h : NO.Facts) : psd oO fun p q => kd p q - IP (vv p) (vv q) := psd_congr h.2.2.2.1 fun p hp q hq => by
  --> ⊢ kd p q - ∑ b ∈ range oN, Oc q b * TO p b = kd p q - (IP (vv p)) (vv q)
  rw [vv_eq h hp, vv_eq h hq, map_sum]; simp [TO, Gs, Gq_val]
  --> ⊢ ∑ x ∈ range oN, Oc q x * ∑ x_1 ∈ range oN, Oc p x_1 * (IP (Dd 4 (da x_1))) (Dd (dt x) (da x)) = ∑ x ∈ range oN, Oc q x * ∑ x_1 ∈ range oN, Oc p x_1 * (IP (pr x_1)) (pr x)
  refine sum_congr rfl fun a ha => congrArg _ (sum_congr rfl fun b hb => ?_)
  --> a : ℕ;  ha : a ∈ range oN;  b : ℕ;  hb : b ∈ range oN
  --> ⊢ Oc p b * (IP (Dd 4 (da b))) (Dd (dt a) (da a)) = Oc p b * (IP (pr b)) (pr a)
  simp only [h.1.2.2.1 _ (mem_range.1 ha), h.1.2.2.1 _ (mem_range.1 hb), Dd4]
end
end

-- Module Sos
section
noncomputable section
open QM Finset Numerics FK
theorem XX_pos (h : NS.Facts) (o k) (hk : o + k ≤ 8) : Pos (sq2 nA) fun i j => XX o k i.1 i.2 j.1 j.2 := fun u => by
  --> ⊢ 0 ≤ ∑ i ∈ sq2 nA, ∑ j ∈ sq2 nA, (fun i j => XX o k i.1 i.2 j.1 j.2) i j * inner ℝ (u i) (u j)
  have e (a x b : ℝ) [Decidable (a = 0 ∨ b = 0)] : (if a = 0 ∨ b = 0 then 0 else a * x * b) = a * x * b := by split_ifs <;> grind
  simp only [XX, e, sum_mul, sum_comm (s := sq2 nA) (t := range k)]
  --> ⊢ 0 ≤ ∑ y ∈ range k, ∑ x ∈ sq2 nA, ∑ x_1 ∈ sq2 nA, uw (o + y) x.1 x.2 * Xb (o + y) (ux (o + y) x.1 x.2) (ux (o + y) x_1.1 x_1.2) * uw (o + y) x_1.1 x_1.2 * inner ℝ (u x) (u x_1)
  refine sum_nonneg fun b hb => ?_
  --> b : ℕ;  hb : b ∈ range k
  --> ⊢ 0 ≤ ∑ x ∈ sq2 nA, ∑ x_1 ∈ sq2 nA, uw (o + b) x.1 x.2 * Xb (o + b) (ux (o + b) x.1 x.2) (ux (o + b) x_1.1 x_1.2) * uw (o + b) x_1.1 x_1.2 * inner ℝ (u x) (u x_1)
  have hb : o + b < 8 := by simp at hb; /-> hb : b < k -/ omega
  have p := h.1.1 ((o + b) / 2) (by omega) ((o + b) % 2) (by omega)
  --> p : psd (xn (2 * ((o + b) / 2) + (o + b) % 2)) fun i j => Xb (2 * ((o + b) / 2) + (o + b) % 2) i j
  rw [Nat.div_add_mod] at p
  --> p : psd (xn (o + b)) fun i j => Xb (o + b) i j
  exact pos_of p (sq2 nA) (fun i => ux (o + b) i.1 i.2) (fun i => uw (o + b) i.1 i.2) (fun i hi => by simp at hi; exact h.1.2 _ hb _ hi.1 _ hi.2) u
theorem sos_alg {ι : Type} [Fintype ι] [DecidableEq ι] (Q T S G : ι → ι → ι → ι → ℝ) (C H z g d : ι → ι → ℝ) (hd : ∀ p q, d p q = if p = q then 1 else 0) :
    ∑ p, ∑ q, ∑ r, ∑ s, Q p q r s * (4 * (d p r * d q s) - 2 * (d p s * d q r) - 2 * (d p r * g q s) - 2 * (d q s * g p r) + d p s * g q r + d q r * g p s + G p q r s)
    + ∑ p, ∑ q, ∑ r, ∑ s, T p q r s * (3 * (d q s * g p r) - 2 * G p s r q - G p s q r)
    + ∑ p, ∑ q, ∑ r, ∑ s, S p q r s * (d q s * g p r + G p s q r + z r s * g p q + z p q * g r s + z p q * z r s)
    + ∑ p, ∑ q, C p q * (7 * g p q - ∑ r, G p r q r) + ∑ p, ∑ q, H p q * (d p q * (16 - 2 * ∑ r, g r r) - 7 * g p q + ∑ r, G p r q r) =
    ∑ p, ∑ q, ∑ r, ∑ s, (Q p q r s - 2 * T p s r q - T p r s q + S p r s q + if q = s then H p r - C p r else 0) * G p q r s +
    ∑ p, ∑ q, (∑ k, (-2 * Q k p k q - 2 * Q p k q k + Q k p q k + Q p k k q + 3 * T p k q k + S p k q k) + ∑ r, ∑ s, (S p q r s + S r s p q) * z r s + 7 * (C p q - H p q) - if p = q then 2 * ∑ k, H k k else 0) * g p q +
    (∑ p, ∑ q, (4 * Q p q p q - 2 * Q p q q p) + ∑ p, ∑ q, ∑ r, ∑ s, S p q r s * (z p q * z r s) + 16 * ∑ k, H k k) := by
  have a (f : ι → ι → ι → ℝ) : ∑ p, ∑ q, ∑ r, f p q r = ∑ p, ∑ r, ∑ q, f p q r := sum_congr rfl fun _ _ => sum_comm
  have b (f : ι → ι → ι → ℝ) : ∑ p, ∑ q, ∑ r, f p q r = ∑ q, ∑ r, ∑ p, f p q r := by rw [sum_comm, a]
  have c (f : ι → ι → ι → ℝ) : ∑ p, ∑ q, ∑ r, f p q r = ∑ r, ∑ q, ∑ p, f p q r := by rw [b, sum_comm]
  have t1 := b fun k p q => Q k p k q * g p q
  --> t1 : ∑ p, ∑ q, ∑ r, Q p q p r * g q r = ∑ q, ∑ r, ∑ p, Q p q p r * g q r
  have t2 := b fun k p q => Q k p q k * g p q
  --> t2 : ∑ p, ∑ q, ∑ r, Q p q r p * g q r = ∑ q, ∑ r, ∑ p, Q p q r p * g q r
  have t3 := a fun p k q => Q p k k q * g p q
  --> t3 : ∑ p, ∑ q, ∑ r, Q p q q r * g p r = ∑ p, ∑ r, ∑ q, Q p q q r * g p r
  have t4 (Q : ι → ι → ι → ι → ℝ) := a fun p k q => Q p k q k * g p q
  --> t4 : ∀ (Q : ι → ι → ι → ι → ℝ), ∑ p, ∑ q, ∑ r, Q p q r q * g p r = ∑ p, ∑ r, ∑ q, Q p q r q * g p r
  have t5 := Fintype.sum_congr _ _ fun p => c fun q r s => T p q r s * G p s r q
  --> t5 : ∑ a, ∑ p, ∑ q, ∑ r, T a p q r * G a r q p = ∑ a, ∑ r, ∑ q, ∑ p, T a p q r * G a r q p
  have t6 (T : ι → ι → ι → ι → ℝ) := Fintype.sum_congr _ _ fun p => b fun q r s => T p r s q * G p q r s
  --> t6 : ∀ (T : ι → ι → ι → ι → ℝ), ∑ a, ∑ p, ∑ q, ∑ r, T a q r p * G a p q r = ∑ a, ∑ q, ∑ r, ∑ p, T a q r p * G a p q r
  have t7 (C : ι → ι → ℝ) := a fun p q r => C p q * G p r q r
  --> t7 : ∀ (C : ι → ι → ℝ), ∑ p, ∑ q, ∑ r, C p q * G p r q r = ∑ p, ∑ r, ∑ q, C p q * G p r q r
  have t8 := (Fintype.sum_congr _ _ fun p => b fun q r s => S p q r s * (z p q * g r s)).trans (b _)
  --> t8 : ∑ a, ∑ p, ∑ q, ∑ r, S a p q r * (z a p * g q r) = ∑ q, ∑ r, ∑ p, ∑ p_1, S p p_1 q r * (z p p_1 * g q r)
  have t9 : ∑ p, ∑ r, H p p * g r r = ∑ r, ∑ p, H p p * g r r := sum_comm
  have e1 : ∑ p, ∑ q, H p q * (d p q * (16 - 2 * ∑ r, g r r)) = 16 * ∑ k, H k k - 2 * ∑ r, ∑ p, H p p * g r r := by
    simp [hd, ← sum_mul, ← mul_sum]; /-> ⊢ (∑ i, H i i) * (16 - 2 * ∑ r, g r r) = 16 * ∑ i, H i i - 2 * ((∑ i, H i i) * ∑ r, g r r) -/ ring
  have e2 (C : ι → ι → ℝ) : ∑ p, ∑ q, C p q * ∑ r, G p r q r = ∑ p, ∑ r, ∑ q, C p q * G p r q r := by simp only [mul_sum]; /-> ⊢ ∑ x, ∑ x_1, ∑ i, C x x_1 * G x i x_1 i = ∑ p, ∑ r, ∑ q, C p q * G p r q r -/ exact t7 C
  simp only [mul_add (H _ _), mul_sub (H _ _), mul_sub (C _ _), sum_add_distrib, sum_sub_distrib, e1, e2]
  simp only [hd, mul_add, mul_sub, add_mul, sub_mul, sum_mul, ite_mul, mul_ite, mul_zero, zero_mul, one_mul, mul_one, sum_add_distrib, sum_sub_distrib,
    sum_ite_irrel, sum_const_zero, sum_ite_eq, mem_univ, if_true, mul_assoc]
  simp only [mul_left_comm (Q _ _ _ _) 2, mul_left_comm (T _ _ _ _) 2, mul_left_comm (T _ _ _ _) 3, mul_left_comm (C _ _) 7, mul_left_comm (H _ _) 7,
    mul_comm (Q _ _ _ _) 4, mul_comm (Q _ _ _ _) 2, ← mul_sum] at *
  --> t7 : ∀ (C : ι → ι → ℝ), ∑ x, ∑ x_1, C x x_1 * ∑ i, G x i x_1 i = ∑ p, ∑ r, ∑ q, C p q * G p r q r
  --> t9 : ∑ x, H x x * ∑ i, g i i = ∑ r, ∑ p, H p p * g r r  ⊢ (long)
  linarith [t4 Q, t4 T, t4 S, t6 T, t6 S]
theorem sos (h : NS.Facts) {up} (m : SO up) (hu : up ≤ 8) : 0 ≤ ∑ p ∈ range nA, ∑ q ∈ range nA, ∑ r ∈ range nA, ∑ s ∈ range nA, Zf p q r s * g2 m p q r s +
    ∑ p ∈ range nA, ∑ q ∈ range nA, Z1 p q * g1 m p q + Z0 := by
  have k := add_nonneg (add_nonneg (add_nonneg (add_nonneg (cQ m (XX_pos h 0 4 (by omega))) (cT m (XX_pos h 4 2 (by omega))))
    (cS m (XX_pos h 6 2 (by omega)) mm)) (cC m hu h.2.1.1)) (cH m hu h.2.1.2)
  simp only [sum_product, sum_range] at k
  have e := sos_alg (ι := Fin nA) (XX 0 4 · · · ·) (XX 4 2 · · · ·) (XX 6 2 · · · ·) (g2 m · · · ·) (XC · ·) (XH · ·) (mm · ·) (g1 m · ·) (dl · ·) (by simp [dl, Fin.val_inj])
  simp only [Zf, Z1, Z0, XQ, XT, XS, sum_range, Fin.val_inj]
  exact k.trans_eq e
end
end

-- Module NL
def NL.Facts : Prop :=
  ((Numerics.«nA» = Numerics.«nP») ∧ ((Numerics.«oN» = Numerics.«nN») ∧ ((Numerics.«oO» = Numerics.«nO») ∧ (((Numerics.«nKK» + (1 : ℕ)) = Numerics.«nK») ∧ ((∀ «g» : ℕ, «g» < Numerics.«nK» → (((Numerics.«rcc» «g») = (Numerics.«rc» «g»)) ∧ ((Numerics.«rgg» «g») = (Numerics.«rg» «g»)))) ∧ (∀ «p» : ℕ, «p» < Numerics.«nO» → (∀ «a» : ℕ, «a» < Numerics.«nN» → ((Numerics.«Oc» «p» «a») = (Numerics.«RC» «p» «a»))))))))) ∧
  (Numerics.psd Numerics.«nO» fun «p» «q» : ℕ => (((Numerics.«AM» «p» «q») - (Numerics.«Pn» «p» «q»)) - (if ((«p» < Numerics.«nP») ∧ («q» < Numerics.«nP»)) then (Numerics.«Z1» «p» «q») else (0 : ℝ)))) ∧
  True
section
section
open Numerics

end
end

-- Module Low
section
noncomputable section
open QM Finset Numerics FK
def wP (y : Config 2) : ℝ := 1 / ‖y 0 - y 1‖ - softCoulomb muW ‖y 0 - y 1‖ + epsW
theorem wP_w : Weight wP := by unfold wP; /-> ⊢ Weight fun y => 1 / ‖y 0 - y 1‖ - softCoulomb muW ‖y 0 - y 1‖ + epsW -/ fun_prop
theorem wP_ap (a b) : wP ![a, b] = 1 / ‖a - b‖ - softCoulomb muW ‖a - b‖ + epsW := rfl
theorem pointw (x : Config 8) : Enuc - Eref / 2 - 8 * (1 / √(2 * Real.pi * wW)) - 28 * epsW + ∑ i, vT (x i) + ∑ i, ∑ j ∈ Iio i, wP ![x i, x j] ≤ coulomb nuclei x + nuclearRepulsion nuclei := by
  have o := onsager_clouds x (w := fun _ => wW) (by norm_num [wW, muW]) (range 3) Zn ctr (v := cv) (fun a _ => by unfold cv; /-> a : ℕ;  x✝ : a ∈ range 3  ⊢ 0 < |cvd a| + 1e-2 -/ positivity)
  --> o : ∑ i, (∑ a ∈ range 3, Zn a * softCoulomb (1 / √(wW + cv a)) ‖x i - ctr a‖ - 1 / √(2 * Real.pi * wW)) - (∑ a ∈ range 3, ∑ b ∈ range 3, Zn a * softCoulomb (1 / √(cv a + cv b)) ‖ctr a - ctr b‖ * Zn b) / 2 ≤ ∑ i, ∑ j < i, softCoulomb (1 / √(wW + wW)) ‖x i - x j‖
  have m : 1 / √(wW + wW) = muW := by
    rw [show wW + wW = (1 / muW) ^ 2 by norm_num [wW, muW], Real.sqrt_sq (by norm_num [muW]), one_div_one_div]
  have e : ∑ a ∈ range 3, ∑ b ∈ range 3, Zn a * softCoulomb (1 / √(cv a + cv b)) ‖ctr a - ctr b‖ * Zn b = Eref := by
    refine sum_congr rfl fun a _ => sum_congr rfl fun b _ => ?_
    --> a : ℕ;  x✝¹ : a ∈ range 3;  b : ℕ;  x✝ : b ∈ range 3
    --> ⊢ … = Zn a * (2 * (1 / √(cv a + cv b)) / √Real.pi * boys 0 ((1 / √(cv a + cv b)) ^ 2 * ∑ k ∈ range 3, (Xn a k - Xn b k) ^ 2)) * Zn b
    rw [softCoulomb_eq_boys, nsq]; /-> ⊢ Zn a * (2 * (1 / √(cv a + cv b)) / √Real.pi * boys 0 ((1 / √(cv a + cv b)) ^ 2 * ((ctr a - ctr b).ofLp 0 ^ 2 + (ctr a - ctr b).ofLp 1 ^ 2 + (ctr a - ctr b).ofLp 2 ^ 2))) * Zn b = … -/ simp [sum_range_succ]
  have c : ∑ i : Fin 8, ∑ j ∈ Iio i, epsW = 28 * epsW := by simp [Fin.sum_univ_eight]; /-> ⊢ epsW + 2 * epsW + 3 * epsW + 4 * epsW + 5 * epsW + 6 * epsW + 7 * epsW = 28 * epsW -/ ring
  rw [m, e] at o
  --> o : … - Eref / 2 ≤ ∑ i, ∑ j < i, softCoulomb muW ‖x i - x j‖
  simp only [nuclei_eq, coulomb, sum_nucleiOf, nuclearRepulsion_nucleiOf, ← ctr.eq_1, Enuc, vT, wP_ap, nu, sum_add_distrib, sum_sub_distrib, c] at o ⊢
  --> o : ∑ x_1, ∑ a ∈ range 3, Zn a * softCoulomb (1 / √(wW + cv a)) ‖x x_1 - ctr a‖ - ∑ x, 1 / √(2 * Real.pi * wW) - Eref / 2 ≤ …
  --> ⊢ (long)
  simp only [sum_const, card_univ, Fintype.card_fin, nsmul_eq_mul] at o; push_cast at o; /-> o : … - 8 * (1 / √(2 * Real.pi * wW)) - Eref / 2 ≤ …  ⊢ (long) -/ linarith
theorem lower (hp : NP.Facts) (ho : NO.Facts) (hs : NS.Facts) (hd : ND.Facts) (hl : NL.Facts) {up} (hu : up ≤ 8) {ψ : Config 8 → ℝ}
    (hψ : Test ψ) (hP : Pauli up ψ) (n1 : ∫ x, ψ x ^ 2 = 1) : Elow ≤ (molecule 8 up nuclei).energy ψ := by
  obtain ⟨⟨eA, eN, eO, eK, eg, eC⟩, fin, -⟩ := hl
  --> eA : nA = nP;  eN : oN = nN;  eO : oO = nO;  eK : nKK + 1 = nK
  --> eg : ∀ g < nK, rcc g = rc g ∧ rgg g = rg g;  eC : ∀ p < nO, ∀ a < nN, Oc p a = RC p a
  --> fin : psd nO fun p q => AM p q - Pn p q - if p < nP ∧ q < nP then Z1 p q else 0
  have ev (p) (h : p < nO) : vv p = Rφ p := by
    rw [vv_eq ho (h.trans_eq eO.symm), eN]; /-> ⊢ ∑ a ∈ range nN, Oc p a • pr a = Rφ p -/ exact sum_congr rfl fun a ha => by rw [eC p h a (mem_range.1 ha)]
  have gr := vv_gram ho; rw [eO] at gr
  --> gr : psd nO fun p q => kd p q - (IP (vv p)) (vv q)
  obtain ⟨m, m1, m2⟩ := exists_spinOrbitals (n := 2 * nO) (· % 2) (f := fun p => (Rφ (p / 2)).1) hu hP hψ.trial.rapid n1 (fun p _ => rap _)
    (psd_congr (psd_of_blocks (m := 2) (size := fun _ => nO) (fun _ _ => gr) (· % 2) (· / 2) (by intros; omega)) fun p hp q hq => by
      --> p : ℕ;  hp : p < 2 * nO;  q : ℕ;  hq : q < 2 * nO
      --> ⊢ (if p % 2 = q % 2 then kd (p / 2) (q / 2) - (IP (vv (p / 2))) (vv (q / 2)) else 0) = SpinOrbitals.δ p q - SpinOrbitals.δ (p % 2) (q % 2) * ∫ (y : Space), ↑(Rφ (p / 2)) y * ↑(Rφ (q / 2)) y
      rw [ev _ (by omega), ev _ (by omega), IP_ap]; simp only [kd_eq, SpinOrbitals.δ]; /-> ⊢ (if p % 2 = q % 2 then (if p / 2 = q / 2 then 1 else 0) - ∫ (x : Space), ↑(Rφ (p / 2)) x * ↑(Rφ (q / 2)) x else 0) = (if p = q then 1 else 0) - (if p % 2 = q % 2 then 1 else 0) * … -/ split_ifs <;> first | omega | ring)
  --> m : SpinOrbitals (fun x => x % 2) (spinCount 8 up)
  --> m1 : ∀ p < 2 * nO, ∀ q < 2 * nO, p % 2 = q % 2 → m.γ p q = spinRdm₁ up ψ (p % 2) ↑(Rφ (p / 2)) ↑(Rφ (q / 2))
  --> m2 : ∀ p < 2 * nO, ∀ q < 2 * nO, ∀ r < 2 * nO, ∀ s < 2 * nO, p % 2 = r % 2 → q % 2 = s % 2 → m.Γ p q r s = spinRdm₂ up ψ (p % 2) (q % 2) ↑(Rφ (p / 2)) ↑(Rφ (q / 2)) ↑(Rφ (r / 2)) ↑(Rφ (s / 2))
  have mdv {s p} (hs : s ∈ range 2) (hp : p ∈ range nO) : md s p < 2 * nO ∧ md s p % 2 = s ∧ md s p / 2 = p := by
    simp only [mem_range, md] at hs hp ⊢; /-> hs : s < 2;  hp : p < nO  ⊢ 2 * p + s < 2 * nO ∧ (2 * p + s) % 2 = s ∧ (2 * p + s) / 2 = p -/ omega
  have one : -8 * wt 3 3 + ∑ p ∈ range nO, ∑ q ∈ range nO, AM p q * g1 m p q ≤ ∑ i, ((∫ x, gradSqOf i ψ x) / 2 + ∫ x, vT (x i) * ψ x ^ 2) := by
    rw [sum_by_spin up]
    --> ⊢ … ≤ ∑ s ∈ range 2, ∑ i with spin up i = s, …
    refine le_trans (le_of_eq ?_) (sum_le_sum fun s _ => lift_spin (t := range nO) (M := fun a b => -AM a b) (f := fun a => (Rφ a).1) (e := -wt 3 3) s hu hψ vT_w (fun _ _ => rap _) fun u hu => ?_)
    --> ⊢ … = ∑ i ∈ range 2, ((↑(spinCount 8 up i) * -wt 3 3 * ∫ (x : Config 8), ψ x ^ 2) - ∑ a ∈ range nO, ∑ b ∈ range nO, -AM a b * spinRdm₁ up ψ i ↑(Rφ a) ↑(Rφ b))
    · simp only [neg_mul, sum_neg_distrib, sub_neg_eq_add, sum_add_distrib, n1]; congr 1
      --> ⊢ -(8 * wt 3 3) = ∑ x ∈ range 2, ↑(spinCount 8 up x) * -wt 3 3 * 1
      · simp [s2, spinCount, hu]; /-> ⊢ -(8 * wt 3 3) = -((8 - ↑up) * wt 3 3) + -(↑up * wt 3 3) -/ ring
      --> ⊢ … = ∑ x ∈ range 2, ∑ x_1 ∈ range nO, ∑ x_2 ∈ range nO, AM x_1 x_2 * spinRdm₁ up ψ x ↑(Rφ x_1) ↑(Rφ x_2)
      simp only [g1, mul_sum, sum_comm (s := range nO) (t := range 2)]
      --> ⊢ ∑ y ∈ range 2, ∑ x ∈ range nO, ∑ x_1 ∈ range nO, AM x x_1 * m.γ (md y x) (md y x_1) = …
      refine sum_congr rfl fun s hs => sum_congr rfl fun p hp => sum_congr rfl fun q hq => ?_
      --> s : ℕ;  hs : s ∈ range 2;  p : ℕ;  hp : p ∈ range nO;  q : ℕ;  hq : q ∈ range nO
      --> ⊢ AM p q * m.γ (md s p) (md s q) = AM p q * spinRdm₁ up ψ s ↑(Rφ p) ↑(Rφ q)
      rw [m1] <;> simp only [mdv hs hp, mdv hs hq]
    --> s : ℕ;  x✝ : s ∈ range 2;  u : Space → ℝ;  hu : Test u
    --> ⊢ -wt 3 3 * ∫ (y : Space), u y ^ 2 ≤ form₁ vT u u + ∑ a ∈ range nO, ∑ b ∈ range nO, -AM a b * ((∫ (y : Space), ↑(Rφ a) y * u y) * ∫ (y : Space), ↑(Rφ b) y * u y)
    · have a := (one_A hp ho (u := ⟨u, hu.trial.rapid⟩) hu.trial).trans (A_le hp hu)
      --> a : (quad oO AM fun p => (IP (vv p)) ⟨u, ⋯⟩) ≤ form₁ vT ↑⟨u, ⋯⟩ ↑⟨u, ⋯⟩ + wt 3 3 * ∫ (x : Space), ↑⟨u, ⋯⟩ x ^ 2
      rw [eO, quad, sum_congr rfl fun p hp => sum_congr rfl fun q hq => by rw [ev p (mem_range.1 hp), ev q (mem_range.1 hq), mul_comm _ (AM p q), mul_assoc]] at a
      --> a : ∑ p ∈ range nO, ∑ q ∈ range nO, AM p q * ((IP (Rφ p)) ⟨u, ⋯⟩ * (IP (Rφ q)) ⟨u, ⋯⟩) ≤ …
      simp only [IP_ap, neg_mul, sum_neg_distrib] at a ⊢; /-> a : ∑ x ∈ range nO, ∑ x_1 ∈ range nO, AM x x_1 * ((∫ (x_2 : Space), ↑(Rφ x) x_2 * u x_2) * ∫ (x : Space), ↑(Rφ x_1) x * u x) ≤ form₁ vT u u + wt 3 3 * ∫ (x : Space), u x ^ 2  ⊢ -(wt 3 3 * ∫ (y : Space), u y ^ 2) ≤ form₁ vT u u + -∑ x ∈ range nO, ∑ x_1 ∈ range nO, AM x x_1 * ((∫ (y : Space), ↑(Rφ x) y * u y) * ∫ (y : Space), ↑(Rφ x_1) y * u y) -/ linarith only [a]
  have hR : ∀ᵐ y, 0 < Rk y ∧ 1 ≤ Rk y * wP y := ae_distinct.mono fun y hy => by
    --> y : Config 2;  hy : ∀ (i j : Fin 2), i ≠ j → y i ≠ y j  ⊢ 0 < Rk y ∧ 1 ≤ Rk y * wP y
    have := RV hp (norm_pos_iff.2 (sub_ne_zero.2 (hy 0 1 (by decide))))
    --> this : 0 < ∑ g ∈ range (nKK + 1), rcc g * Real.exp (-rgg g * ‖y 0 - y 1‖ ^ 2) ∧ 1 ≤ (∑ g ∈ range (nKK + 1), rcc g * Real.exp (-rgg g * ‖y 0 - y 1‖ ^ 2)) * (1 / ‖y 0 - y 1‖ - softCoulomb muW ‖y 0 - y 1‖ + epsW)
    rwa [eK, sum_congr rfl fun g hg => by rw [(eg g (mem_range.1 hg)).1, (eg g (mem_range.1 hg)).2]] at this
  have two : ∑ k ∈ range 4, QF (GB m nO · ·) k ≤ ∑ i, ∑ j ∈ Iio i, ((∫ x, wP ![x i, x j] * ψ x ^ 2) + ∫ x, wP ![x j, x i] * ψ x ^ 2) := by
    rw [sum_pairs_by_spin up fun i j => ∫ x, wP ![x i, x j] * ψ x ^ 2]
    --> ⊢ … ≤ ∑ s ∈ range 2, ∑ t ∈ range 2, ∑ i with spin up i = s, ∑ j with spin up j = t ∧ j ≠ i, ∫ (x : Config 8), wP ![x i, x j] * ψ x ^ 2
    refine le_trans (le_of_eq ?_) (sum_le_sum fun s _ => sum_le_sum fun t _ => lift_pairs (I := sq2 nO) (M := fun a b => ∑ k ∈ range 4, QF (fun H K => H a * K b) k)
      (f := fun a => (Rφ a.1).1) (g := fun a => (Rφ a.2).1) s t hP hψ wP_w (fun _ _ => ⟨rap _, rap _⟩) fun u hu _ => ?_)
    --> ⊢ … = ∑ i ∈ range 2, ∑ i_1 ∈ range 2, ∑ a ∈ sq2 nO, ∑ b ∈ sq2 nO, (∑ k ∈ range 4, QF (fun H K => H a * K b) k) * spinRdm₂ up ψ i i_1 ↑(Rφ a.1) ↑(Rφ a.2) ↑(Rφ b.1) ↑(Rφ b.2)
    · simp only [GB_eq]; rw [QF_lin]; simp only [g2, mul_sum, sum_comm (s := sq2 nO) (t := range 2)]
      --> ⊢ ∑ x ∈ range 2, ∑ y ∈ range 2, ∑ x_1 ∈ sq2 nO, ∑ x_2 ∈ sq2 nO, (∑ k ∈ range 4, QF (fun H K => H x_1 * K x_2) k) * m.Γ (md x x_1.1) (md y x_1.2) (md x x_2.1) (md y x_2.2) = …
      refine sum_congr rfl fun s hs => sum_congr rfl fun t ht => sum_congr rfl fun a ha => sum_congr rfl fun b hb => ?_
      --> s : ℕ;  hs : s ∈ range 2;  t : ℕ;  ht : t ∈ range 2;  a : ℕ × ℕ;  ha : a ∈ sq2 nO;  b : ℕ × ℕ
      --> hb : b ∈ sq2 nO
      --> ⊢ … * m.Γ (md s a.1) (md t a.2) (md s b.1) (md t b.2) = (∑ k ∈ range 4, QF (fun H K => H a * K b) k) * spinRdm₂ up ψ s t ↑(Rφ a.1) ↑(Rφ a.2) ↑(Rφ b.1) ↑(Rφ b.2)
      rw [mem_product] at ha hb
      --> ha : a.1 ∈ range nO ∧ a.2 ∈ range nO;  hb : b.1 ∈ range nO ∧ b.2 ∈ range nO
      rw [m2] <;> simp only [mdv hs ha.1, mdv ht ha.2, mdv hs hb.1, mdv ht hb.2]
    --> s : ℕ;  x✝² : s ∈ range 2;  t : ℕ;  x✝¹ : t ∈ range 2;  u : (Fin 2 → Space) → ℝ;  hu : Test u
    --> x✝ : s = t → Pauli 2 u
    --> ⊢ ∑ a ∈ sq2 nO, ∑ b ∈ sq2 nO, (∑ k ∈ range 4, QF (fun H K => H a * K b) k) * ((∫ (y : Fin 2 → Space), ↑(Rφ a.1) (y 0) * ↑(Rφ a.2) (y 1) * u y) * ∫ (y : Fin 2 → Space), ↑(Rφ b.1) (y 0) * ↑(Rφ b.2) (y 1) * u y) ≤ ∫ (y : Config 2), wP y * u y ^ 2
    · have a := pair_ineq hd wP_w hR ⟨u, hu.trial.rapid⟩
      --> a : ∑ k ∈ range 4, QF (fun H K => (IP ⟨u, ⋯⟩) (Fn H) * (IP ⟨u, ⋯⟩) (Fn K)) k ≤ ((PB wP_w) ⟨u, ⋯⟩) ⟨u, ⋯⟩
      rw [← QF_lin]
      --> ⊢ ∑ k ∈ range 4, QF (fun H K => ∑ a ∈ sq2 nO, ∑ b ∈ sq2 nO, H a * K b * …) k ≤ ∫ (y : Config 2), wP y * u y ^ 2
      simp only [Fn_ap, map_sum, map_smul, smul_eq_mul, sum_mul_sum] at a
      --> a : ∑ x ∈ range 4, QF (fun H K => ∑ i ∈ sq2 nO, ∑ j ∈ sq2 nO, H i * (IP ⟨u, ⋯⟩) ((tp (Rφ i.1)) (Rφ i.2)) * (K j * (IP ⟨u, ⋯⟩) ((tp (Rφ j.1)) (Rφ j.2)))) x ≤ ((PB wP_w) ⟨u, ⋯⟩) ⟨u, ⋯⟩
      refine le_trans (le_of_eq (sum_congr rfl fun k _ => congrArg (QF · k) ?_)) (a.trans_eq (by simp only [PB_ap, sq]))
      --> k : ℕ;  x✝ : k ∈ range 4
      --> ⊢ … = fun H K => ∑ i ∈ sq2 nO, ∑ j ∈ sq2 nO, H i * (IP ⟨u, ⋯⟩) ((tp (Rφ i.1)) (Rφ i.2)) * (K j * (IP ⟨u, ⋯⟩) ((tp (Rφ j.1)) (Rφ j.2)))
      ext H K; refine sum_congr rfl fun _ _ => sum_congr rfl fun _ _ => ?_
      --> H K : ℕ × ℕ → ℝ;  x✝³ : ℕ × ℕ;  x✝² : x✝³ ∈ sq2 nO;  x✝¹ : ℕ × ℕ;  x✝ : x✝¹ ∈ sq2 nO
      --> ⊢ H x✝³ * K x✝¹ * ((∫ (y : Fin 2 → Space), ↑(Rφ x✝³.1) (y 0) * ↑(Rφ x✝³.2) (y 1) * u y) * ∫ (y : Fin 2 → Space), ↑(Rφ x✝¹.1) (y 0) * ↑(Rφ x✝¹.2) (y 1) * u y) = H x✝³ * (IP ⟨u, ⋯⟩) ((tp (Rφ x✝³.1)) (Rφ x✝³.2)) * (K x✝¹ * (IP ⟨u, ⋯⟩) ((tp (Rφ x✝¹.1)) (Rφ x✝¹.2)))
      simp only [IP_ap, tp_ap, mul_comm (u _)]; /-> ⊢ … = (H x✝³ * ∫ (x : Config 2), ↑(Rφ x✝³.1) (x 0) * ↑(Rφ x✝³.2) (x 1) * u x) * (K x✝¹ * ∫ (x : Config 2), ↑(Rφ x✝¹.1) (x 0) * ↑(Rφ x✝¹.2) (x 1) * u x) -/ ring
  have sy (i j : Fin 8) : (∫ x, wP ![x i, x j] * ψ x ^ 2) + ∫ x, wP ![x j, x i] * ψ x ^ 2 = 2 * ∫ x, wP ![x i, x j] * ψ x ^ 2 := by
    simp only [wP_ap, two_mul, norm_sub_rev]
  simp only [sy, ← mul_sum] at two
  --> two : … ≤ 2 * ∑ i, ∑ i_1 < i, ∫ (x : Config 8), wP ![x i, x i_1] * ψ x ^ 2
  have q := QF_low hd m hu
  --> q : 2 * ∑ p ∈ range nP, ∑ q ∈ range nP, ∑ r ∈ range nP, ∑ s ∈ range nP, Zf p q r s * g2 m p q r s ≤ ∑ k ∈ range 4, QF (fun x1 x2 => ((GB m nO) x1) x2) k + 2 * ∑ p ∈ range nO, ∑ q ∈ range nO, Pn p q * g1 m p q
  have s := sos hs m hu; rw [eA] at s
  --> s : 0 ≤ ∑ p ∈ range nP, ∑ q ∈ range nP, ∑ r ∈ range nP, ∑ s ∈ range nP, Zf p q r s * g2 m p q r s + ∑ p ∈ range nP, ∑ q ∈ range nP, Z1 p q * g1 m p q + Z0
  have f := add_nonneg (Fock.sum_inner_nonneg fin fun p => m.a (md 0 p) m.Ψ) (Fock.sum_inner_nonneg fin fun p => m.a (md 1 p) m.Ψ)
  --> f : 0 ≤ ∑ i ∈ range nO, ∑ j ∈ range nO, (AM i j - Pn i j - if i < nP ∧ j < nP then Z1 i j else 0) * inner ℝ ((m.a (md 0 i)) m.Ψ) ((m.a (md 0 j)) m.Ψ) + ∑ i ∈ range nO, ∑ j ∈ range nO, (AM i j - Pn i j - if i < nP ∧ j < nP then Z1 i j else 0) * inner ℝ ((m.a (md 1 i)) m.Ψ) ((m.a (md 1 j)) m.Ψ)
  have gg (p q) : inner ℝ (m.a (md 0 p) m.Ψ) (m.a (md 0 q) m.Ψ) + inner ℝ (m.a (md 1 p) m.Ψ) (m.a (md 1 q) m.Ψ) = g1 m p q := by rw [g1, s2]; /-> ⊢ … = m.γ (md 0 p) (md 0 q) + m.γ (md 1 p) (md 1 q) -/ rfl
  simp only [← sum_add_distrib, ← mul_add, gg] at f
  --> f : 0 ≤ ∑ x ∈ range nO, ∑ x_1 ∈ range nO, (AM x x_1 - Pn x x_1 - if x < nP ∧ x_1 < nP then Z1 x x_1 else 0) * g1 m x x_1
  simp only [sub_mul, sum_sub_distrib, ite_mul, zero_mul, sum_cut2 hd.1.1] at f
  --> f : 0 ≤ ∑ x ∈ range nO, ∑ x_1 ∈ range nO, AM x x_1 * g1 m x x_1 - ∑ x ∈ range nO, ∑ x_1 ∈ range nO, Pn x x_1 * g1 m x x_1 - ∑ a ∈ range nP, ∑ b ∈ range nP, Z1 a b * g1 m a b
  have W := (regular_molecule 8 up nuclei).weight
  --> W : Weight (molecule 8 up nuclei).potential
  rw [energy_eq W hψ.trial, Elow]
  --> ⊢ Enuc - Eref / 2 - 8 * (1 / √(2 * Real.pi * wW)) - 28 * epsW - 8 * wt 3 3 - Z0 ≤ ∑ i, (∫ (x : Config 8), gradSqOf i ψ x) / (2 * (molecule 8 up nuclei).mass i) + ∫ (x : Fin 8 → Space), (molecule 8 up nuclei).potential x * ψ x ^ 2
  have pw := pointw
  --> pw : ∀ (x : Config 8), Enuc - Eref / 2 - 8 * (1 / √(2 * Real.pi * wW)) - 28 * epsW + ∑ i, vT (x i) + ∑ i, ∑ j < i, wP ![x i, x j] ≤ coulomb nuclei x + nuclearRepulsion nuclei
  generalize Enuc - Eref / 2 - 8 * (1 / √(2 * Real.pi * wW)) - 28 * epsW = c at pw ⊢
  --> c : ℝ;  pw : ∀ (x : Config 8), c + ∑ i, vT (x i) + ∑ i, ∑ j < i, wP ![x i, x j] ≤ …
  --> ⊢ c - 8 * wt 3 3 - Z0 ≤ …
  have i1 (i) : Integrable fun x : Config 8 => vT (x i) * ψ x ^ 2 := by unfold vT; /-> ⊢ Integrable (fun x => (∑ j ∈ range 3, (Zn j * softCoulomb (nu j) ‖x i - ctr j‖ - Zn j / ‖x i - ctr j‖)) * ψ x ^ 2) volume -/ fun_prop
  have i2 (i j) : Integrable fun x : Config 8 => wP ![x i, x j] * ψ x ^ 2 := by simp only [wP_ap]; /-> ⊢ Integrable (fun x => (1 / ‖x i - x j‖ - softCoulomb muW ‖x i - x j‖ + epsW) * ψ x ^ 2) volume -/ fun_prop
  have i0 : Integrable fun x => c * ψ x ^ 2 := by fun_prop
  have j1 := integrable_finsetSum univ fun i _ => i1 i
  --> j1 : Integrable (fun a => ∑ i, vT (a i) * ψ a ^ 2) volume
  have j2 (i) := integrable_finsetSum (Iio i) fun j _ => i2 i j
  --> j2 : ∀ (i : Fin 8), Integrable (fun a => ∑ i_1 < i, wP ![a i, a i_1] * ψ a ^ 2) volume
  have j3 := integrable_finsetSum univ fun i _ => j2 i
  --> j3 : Integrable (fun a => ∑ i, ∑ i_1 < i, wP ![a i, a i_1] * ψ a ^ 2) volume
  have I := integral_mono (g := fun x => (coulomb nuclei x + nuclearRepulsion nuclei) * ψ x ^ 2) ((i0.fun_add j1).fun_add j3) (by fun_prop) fun x => by
    --> x : Fin 8 → Space
    --> ⊢ c * ψ x ^ 2 + ∑ i, vT (x i) * ψ x ^ 2 + ∑ i, ∑ i_1 < i, wP ![x i, x i_1] * ψ x ^ 2 ≤ (fun x => (coulomb nuclei x + nuclearRepulsion nuclei) * ψ x ^ 2) x
    simp only [← sum_mul, ← add_mul]; /-> ⊢ (c + ∑ i, vT (x i) + ∑ i, ∑ i_1 < i, wP ![x i, x i_1]) * ψ x ^ 2 ≤ … -/ exact mul_le_mul_of_nonneg_right (pw x) (sq_nonneg _)
  --> I : ∫ (x : Fin 8 → Space), c * ψ x ^ 2 + ∑ i, vT (x i) * ψ x ^ 2 + ∑ i, ∑ i_1 < i, wP ![x i, x i_1] * ψ x ^ 2 ≤ ∫ (x : Fin 8 → Space), (coulomb nuclei x + nuclearRepulsion nuclei) * ψ x ^ 2
  rw [integral_add (i0.fun_add j1) j3, integral_add i0 j1, integral_const_mul, n1, integral_finsetSum _ fun i _ => i1 i, integral_finsetSum _ fun i _ => j2 i] at I
  --> I : (c * 1 + ∑ i, ∫ (a : Config 8), vT (a i) * ψ a ^ 2) + ∑ i, ∫ (a : Config 8), ∑ i_1 < i, wP ![a i, a i_1] * ψ a ^ 2 ≤ …
  simp only [integral_finsetSum _ fun j _ => i2 _ j] at I
  --> I : … + ∑ x, ∑ i < x, ∫ (a : Config 8), wP ![a x, a i] * ψ a ^ 2 ≤ …
  rw [sum_add_distrib] at one
  --> one : … ≤ ∑ x, (∫ (x_1 : Config 8), gradSqOf x ψ x_1) / 2 + ∑ x, ∫ (x_1 : Config 8), vT (x_1 x) * ψ x_1 ^ 2
  simp only [molecule, mul_one]
  --> ⊢ c - 8 * wt 3 3 - Z0 ≤ ∑ x, (∫ (x_1 : Config 8), gradSqOf x ψ x_1) / 2 + ∫ (x : Fin 8 → Space), (coulomb nuclei x + nuclearRepulsion nuclei) * ψ x ^ 2
  linarith only [I, one, two, q, s, f]
end
end

-- Module NU
def NU.Facts : Prop :=
  (((0 : ℕ) < Numerics.«uM») ∧ ((Numerics.«uM» ≤ (64 : ℕ)) ∧ (∀ «i» : ℕ, «i» < Numerics.«uM» → (((0 : ℝ) < (Numerics.«UW» «i» «i»)) ∧ (∀ «p» : ℕ, «p» < Numerics.«uN» → ((((Numerics.«Ulo» «i») ≤ «p») ∧ («p» < ((Numerics.«Ulo» «i») + (Numerics.«Uln» «i»)))) ∨ ((Numerics.«UU» «i» «p») = (0 : ℝ)))))))) ∧
  (∀ «z» : ℕ, «z» < (2 : ℕ) → (∀ «d» : ℕ, «d» < (Numerics.«nd» «z») → ((∀ «m» : ℕ, «m» < (8 : ℕ) → (((Numerics.«oc» «z» «m» «d») < ((2 : ℕ) * Numerics.«uM»)) ∧ ((((Numerics.«oc» «z» «m» «d») / Numerics.«uM») = (if («m» < ((4 : ℕ) + «z»)) then (0 : ℕ) else (1 : ℕ))) ∧ (∀ «k» : ℕ, «k» < «m» → ((Numerics.«oc» «z» «k» «d») < (Numerics.«oc» «z» «m» «d»)))))) ∧ (∀ «e» : ℕ, «e» < «d» → ((Numerics.«c0» «z» «e») ≠ (Numerics.«c0» «z» «d»)))))) ∧
  (∀ «z» : ℕ, «z» < (2 : ℕ) → (((Numerics.«Ev» (1 : ℕ) «z») = (0 : ℝ)) ∧ ((0 : ℝ) < (Numerics.«Nv» «z»)))) ∧
  True
section
section
open Numerics
theorem Hc_eq (s t u v a b c : ℕ) : Hc s t u v a b c = Hc_d s t u v a b c := by
  unfold Hc Hc_t
  --> ⊢ (have x := zq (zo s t) (zo u v) + hix a b c; if zz 0 x = s ∧ zz 1 x = t ∧ zz 2 x = u ∧ zz 3 x = v ∧ hd (zz 4 x) 0 = a ∧ hd (zz 4 x) 1 = b ∧ hd (zz 4 x) 2 = c then Hc_d (zz 0 x) (zz 1 x) (zz 2 x) (zz 3 x) (hd (zz 4 x) 0) (hd (zz 4 x) 1) (hd (zz 4 x) 2) else Hc_d s t u v a b c) = Hc_d s t u v a b c
  exact memo7 (fun s t u v a b c => Hc_d s t u v a b c)
theorem UeA_eq (x y : ℕ) : UeA x y = UeA_d x y := by
  unfold UeA UeA_t
  --> ⊢ (have i := x; have j := if x ≤ y then y - x else y + Ue0 - x; if i = x ∧ (if i + j < Ue0 then i + j else i + j - Ue0) = y then UeA_d i (if i + j < Ue0 then i + j else i + j - Ue0) else UeA_d x y) = UeA_d x y
  exact memo2 (fun x y => UeA_d x y)
theorem UeB_eq (x y : ℕ) : UeB x y = UeB_d x y := by
  unfold UeB UeB_t
  --> ⊢ (have i := x - Ue0; have j := if x ≤ y then y - x else y + (UEn - Ue0) - x; if Ue0 + i = x ∧ (if Ue0 + i + j < UEn then Ue0 + i + j else Ue0 + i + j - (UEn - Ue0)) = y then UeB_d (Ue0 + i) (if Ue0 + i + j < UEn then Ue0 + i + j else Ue0 + i + j - (UEn - Ue0)) else UeB_d x y) = UeB_d x y
  exact memo2 (fun x y => UeB_d x y)
theorem Uee_eq (x y : ℕ) : Uee x y = Uee_d x y := by
  rw [Uee, UeA_eq, UeB_eq, UeA_d, UeB_d, Uee_d, ite_self]
theorem Uhf1_eq (a b c p : ℕ) : Uhf1 a b c p = Uhf1_d a b c p := by
  unfold Uhf1 Uhf1_t
  --> ⊢ (have x := UAx a b; have y := Ury c p; if UAa x = a ∧ UAb x = b ∧ Ura (UAc x) y = c ∧ Urb (UAc x) y = p then Uhf1_d (UAa x) (UAb x) (Ura (UAc x) y) (Urb (UAc x) y) else Uhf1_d a b c p) = Uhf1_d a b c p
  exact memo4 (fun a b c p => Uhf1_d a b c p)
theorem Uhf2_eq (a b p q : ℕ) : Uhf2 a b p q = Uhf2_d a b p q := by
  unfold Uhf2 Uhf2_t
  --> ⊢ (have x := UAx a b; have y := Usy p q; if UAa x = a ∧ UAb x = b ∧ Usa (UAc x) y = p ∧ Usb (UAc x) y = q then Uhf2_d (UAa x) (UAb x) (Usa (UAc x) y) (Usb (UAc x) y) else Uhf2_d a b p q) = Uhf2_d a b p q
  exact memo4 (fun a b p q => Uhf2_d a b p q)
theorem Umo1_eq (a b c p : ℕ) : Umo1 a b c p = Umo1_d a b c p := by
  unfold Umo1 Umo1_t
  --> ⊢ (have x := UBx a b; have y := Ury c p; if UBa x = a ∧ UBb x = b ∧ Ura (UBc x) y = c ∧ Urb (UBc x) y = p then Umo1_d (UBa x) (UBb x) (Ura (UBc x) y) (Urb (UBc x) y) else Umo1_d a b c p) = Umo1_d a b c p
  exact memo4 (fun a b c p => Umo1_d a b c p)
theorem Umo2_eq (a b p q : ℕ) : Umo2 a b p q = Umo2_d a b p q := by
  unfold Umo2 Umo2_t
  --> ⊢ (have x := UBx a b; have y := Usy p q; if UBa x = a ∧ UBb x = b ∧ Usa (UBc x) y = p ∧ Usb (UBc x) y = q then Umo2_d (UBa x) (UBb x) (Usa (UBc x) y) (Usb (UBc x) y) else Umo2_d a b p q) = Umo2_d a b p q
  exact memo4 (fun a b p q => Umo2_d a b p q)
end
end

-- Module IU
section
noncomputable section
open QM Finset Numerics

def pu (a : ℕ) : R1 := pr (uo + a)
theorem wC2 : Weight fun y : Config 2 => 1 / ‖y 0 - y 1‖ := by fun_prop
theorem C_sw (y) : 1 / ‖sw y 0 - sw y 1‖ = 1 / ‖y 0 - y 1‖ := by simp [norm_sub_rev]
theorem EC_iter (f g h k) : EI wC2 f g h k = ∫ x, ∫ y, f.1 x * g.1 x * (h.1 y * k.1 y) / ‖x - y‖ := by
  rw [EI_iter]; /-> ⊢ ∫ (x : Space) (y : Space), ↑f x * ↑g x * (↑h y * ↑k y) * (1 / ‖![x, y] 0 - ![x, y] 1‖) = … -/ simp [div_eq_mul_inv]
theorem pull (s : Finset ℕ) (c : ℝ) (e f : ℕ → ℝ) : ∑ i ∈ s, e i * (c * f i) = c * ∑ i ∈ s, e i * f i := by
  simp only [mul_sum, mul_left_comm]
theorem Uf_val (a b c d) : Uf a b c d = EI wC2 (pu a) (pu b) (pu c) (pu d) := by
  rw [EC_iter]
  --> ⊢ Uf a b c d = ∫ (x : Space) (y : Space), ↑(pu a) x * ↑(pu b) x * (↑(pu c) y * ↑(pu d) y) / ‖x - y‖
  refine Eq.trans ?_ (gto_repulsion (sp_pos _ _) (sp_pos _ _)).symm
  simp only [Uf, Hc_eq, Hc_d, sp, Us, Ul, hS_eq, ← PC.eq_1, hermiteCoulomb_eq, PiLp.sub_apply, PC_ap]
  generalize (2 * Real.pi ^ 2 * _ / _ : ℝ) = K
  --> K : ℝ  ⊢ (long)
  simp only [mul_left_comm (sgu _) K, pull _ K]
  rfl
theorem Ued_val (a b c d) : Ued a b c d = EI wC2 (pu a) (pu b) (pu c) (pu d) := by
  have h1 (a b c d) : Ug a b c d = EI wC2 (pu a) (pu b) (pu c) (pu d) := by
    simp only [Ug, Uf_val]; /-> ⊢ (if zo (Us c) (Us d) ≤ zo (Us a) (Us b) then EI wC2 (pu a) (pu b) (pu c) (pu d) else EI wC2 (pu c) (pu d) (pu a) (pu b)) = EI wC2 (pu a) (pu b) (pu c) (pu d) -/ rw [EI_sw wC2 C_sw (pu c), ite_self]
  have h2 (a b c d) : Uh a b c d = EI wC2 (pu a) (pu b) (pu c) (pu d) := by
    rw [Uh, h1, h1, EI_34 wC2 _ _ (pu d), ite_self]
  rw [Ued, h2, h2, EI_12 wC2 (pu b), ite_self]

def Uφ (p : ℕ) : R1 := ∑ a ∈ range uN, UC p a • pu a
theorem Uφ_win (p) : ∑ d ∈ range (Uln p), UC p (Ulo p + d) • pu (Ulo p + d) = Uφ p :=
  sum_window (fun a => UC p a • pu a) (by unfold Uln Ulo; omega) fun a _ h => by rw [UC, if_neg h, zero_smul]
theorem Uer_val (a b c d) : Uer a b c d = EI wC2 (pu a) (pu b) (pu c) (pu d) := by
  have sy (x y) : Uee_d x y = Uee_d y x := by simp only [Uee_d, Ued_val]; /-> ⊢ EI wC2 (pu (UEa x)) (pu (UEb x)) (pu (UEa y)) (pu (UEb y)) = EI wC2 (pu (UEa y)) (pu (UEb y)) (pu (UEa x)) (pu (UEb x)) -/ exact EI_sw wC2 C_sw ..
  have k (x y) (l : x ≤ y) (h : y < UEn ∧ (y < Ue0 ∨ Ue0 ≤ x)) : (if y < Ue0 then (if y - x < Uw0 then UeA_t x (y - x) else UeA_t y (Ue0 - (y - x)))
      else if y - x < Uw1 then UeB_t (x - Ue0) (y - x) else UeB_t (y - Ue0) (UEn - Ue0 - (y - x))) = Uee_d x y := by
    simp only [UeA_t, UeB_t, UeA_d, UeB_d, ← Uee_d.eq_1]
    split_ifs <;> first | exact congrArg₂ Uee_d (by omega) (by omega) | exact (sy _ _).trans (congrArg₂ Uee_d (by omega) (by omega))
  have v (a b) (h : UEy a b < UEn) : UEa (UEy a b) = max a b ∧ UEb (UEy a b) = min a b := by
    unfold UEy at h ⊢; split_ifs at h ⊢ with e
    --> e : UEa (UEx a b) = max a b ∧ UEb (UEx a b) = min a b;  h : UEx a b < UEn
    --> ⊢ UEa (UEx a b) = max a b ∧ UEb (UEx a b) = min a b
    · exact e
    --> e : ¬(UEa (UEx a b) = max a b ∧ UEb (UEx a b) = min a b);  h : UEn < UEn
    --> ⊢ UEa UEn = max a b ∧ UEb UEn = min a b
    · omega
  simp only [Uer]; rw [ite_eq_iff']; refine ⟨fun h => ?_, fun _ => Ued_val ..⟩
  --> h : max (UEy a b) (UEy c d) < UEn ∧ (max (UEy a b) (UEy c d) < Ue0 ∨ Ue0 ≤ min (UEy a b) (UEy c d))
  --> ⊢ (long)
  rw [k _ _ min_le_max h]
  --> ⊢ Uee_d (min (UEy a b) (UEy c d)) (max (UEy a b) (UEy c d)) = EI wC2 (pu a) (pu b) (pu c) (pu d)
  have e (x y) : Uee_d (min x y) (max x y) = Uee_d x y := by rcases le_total x y with l | l <;> simp [l, sy y x]
  rw [e, Uee_d, Ued_val]; simp only [v a b (by omega), v c d (by omega)]; /-> ⊢ EI wC2 (pu (max a b)) (pu (min a b)) (pu (max c d)) (pu (min c d)) = EI wC2 (pu a) (pu b) (pu c) (pu d) -/ exact EI_mm wC2 pu pu a b c d
theorem Uhf_val (p q a b) : Uhf p q a b = EI wC2 (Uφ p) (Uφ q) (pu a) (pu b) := by
  simp only [Uhf, Uhf2_eq, Uhf2_d, Uhf1_eq, Uhf1_d, Uer_val, EI_4, EI_3, Uφ_win]
  --> ⊢ EI wC2 (pu (max a b)) (pu (min a b)) (Uφ (max p q)) (Uφ (min p q)) = EI wC2 (Uφ p) (Uφ q) (pu a) (pu b)
  rw [EI_sw wC2 C_sw]; /-> ⊢ EI wC2 (Uφ (max p q)) (Uφ (min p q)) (pu (max a b)) (pu (min a b)) = EI wC2 (Uφ p) (Uφ q) (pu a) (pu b) -/ exact EI_mm wC2 Uφ pu p q a b
theorem Umo_val (p q a b) : Umo p q a b = EI wC2 (Uφ p) (Uφ q) (Uφ a) (Uφ b) := by
  simp only [Umo, Umo2_eq, Umo2_d, Umo1_eq, Umo1_d, Uhf_val, EI_4, EI_3, Uφ_win]
  --> ⊢ EI wC2 (Uφ (max a b)) (Uφ (min a b)) (Uφ (max p q)) (Uφ (min p q)) = EI wC2 (Uφ p) (Uφ q) (Uφ a) (Uφ b)
  rw [EI_sw wC2 C_sw]; /-> ⊢ EI wC2 (Uφ (max p q)) (Uφ (min p q)) (Uφ (max a b)) (Uφ (min a b)) = EI wC2 (Uφ p) (Uφ q) (Uφ a) (Uφ b) -/ exact EI_mm wC2 Uφ Uφ p q a b

theorem US_val (a b) : ∫ y, (pu a).1 y * (pu b).1 y = US a b := by
  refine (gto_overlap (sp_pos _ _)).trans ?_
  --> ⊢ ∏ k, qm_overlap (se (bs (uo + a))) ((ctr (sc (bs (uo + a)))).ofLp k) (bl (uo + a) ↑k) (se (bs (uo + b))) ((ctr (sc (bs (uo + b)))).ofLp k) (bl (uo + b) ↑k) = US a b
  simp only [US, prod_range, ctr_ap, sx, Us, Ul]
theorem form_nuc {f g : Space → ℝ} (hf : Trial f) (hg : Trial g) : form₁ (fun y => -(nuclei.map fun n => n.1 / ‖y - n.2‖).sum) f g =
    ∑ k, (∫ x, pd (unit k) f x * pd (unit k) g x) / 2 - ∑ j ∈ range 3, Zn j * ∫ x, 1 / ‖x - ctr j‖ * (f x * g x) := by
  simp only [nuclei_eq, sum_nucleiOf, ← ctr.eq_1]
  --> ⊢ form₁ (fun y => -∑ x ∈ range 3, Zn x / ‖y - ctr x‖) f g = …
  rw [form₁_eq (by fun_prop) hf hg, sub_eq_add_neg]
  --> ⊢ … + ∫ (x : Space), (-∑ x_1 ∈ range 3, Zn x_1 / ‖x - ctr x_1‖) * (f x * g x) = ∑ k, (∫ (x : Space), pd (unit k) f x * pd (unit k) g x) / 2 + -…
  simp only [neg_mul, integral_neg, sum_mul, ← integral_const_mul]
  --> ⊢ … + -∫ (a : Space), ∑ i ∈ range 3, Zn i / ‖a - ctr i‖ * (f a * g a) = … + -∑ x ∈ range 3, ∫ (a : Space), Zn x * (1 / ‖a - ctr x‖ * (f a * g a))
  rw [integral_finsetSum _ (by intros; /-> i✝ : ℕ;  a✝ : i✝ ∈ range 3  ⊢ Integrable (fun a => Zn i✝ / ‖a - ctr i✝‖ * (f a * g a)) volume -/ fun_prop)]
  --> ⊢ … + -∑ i ∈ range 3, ∫ (a : Space), Zn i / ‖a - ctr i‖ * (f a * g a) = …
  simp only [div_eq_mul_inv, one_mul, mul_assoc]
theorem UH_val (a b) : form₁ (fun y => -(nuclei.map fun n => n.1 / ‖y - n.2‖).sum) (pu a).1 (pu b).1 = UH a b := by
  rw [pu, pu, form_nuc (pr_trial _) (pr_trial _), UH]
  simp only [pr, GS, gto_slopes (sp_pos _ _), gto_coulomb (sp_pos _ _), hS_eq, ← PC.eq_1, hermiteCoulomb_eq, PiLp.sub_apply, PC_ap]
  refine congrArg₂ _ ?_ rfl
  simp only [sum_range, prod_range, ctr_ap, sx, Us, Ul, Fin.val_inj]
theorem Uφ_eq (p) : (Uφ p).1 = combine uN (fun a => (pu a).1) UC p := by ext; /-> x✝ : Space  ⊢ ↑(Uφ p) x✝ = combine uN (fun a => ↑(pu a)) UC p x✝ -/ simp [Uφ, combine]
theorem U_orb (h : NU.Facts) : Orbitals uM fun p => (Uφ p).1 := by
  have o := orbitals_of_gramSchmidt (M := uN) (n := uM) (b := fun a => (pu a).1) (U := UU) (fun p _ => pr_trial _) US UC0 UW
    (fun p _ q _ => US_val p q) (fun j _ i _ => by rw [UW, UG]) (fun i p => by rw [UU]) fun i hi => (h.1.2.2 i hi).1
  --> o : Orbitals uM (combine uN (fun a => ↑(pu a)) UU)
  have e (p) (hp : p < uM) : (Uφ p).1 = combine uN (fun a => (pu a).1) UU p := by
    rw [Uφ_eq]; ext y; refine sum_congr rfl fun a ha => ?_
    --> y : Space;  a : ℕ;  ha : a ∈ range uN
    --> ⊢ UC p a * (fun a => ↑(pu a)) a y = UU p a * (fun a => ↑(pu a)) a y
    rcases (h.1.2.2 p hp).2 a (mem_range.1 ha) with h | h <;> simp [UC, h]
  exact ⟨fun i hi => e i hi ▸ o.1 i hi, fun i hi j hj => by rw [e i hi, e j hj]; /-> i : ℕ;  hi : i < uM;  j : ℕ;  hj : j < uM  ⊢ ∫ (y : Space), combine uN (fun a => ↑(pu a)) UU i y * combine uN (fun a => ↑(pu a)) UU j y = if i = j then 1 else 0 -/ exact o.2 i hi j hj⟩
theorem Uh1_val (a b) : form₁ (fun y => -(nuclei.map fun n => n.1 / ‖y - n.2‖).sum) (Uφ a).1 (Uφ b).1 = Uh1 a b := by
  rw [Uφ_eq, Uφ_eq, (elements_molecule 8 4 nuclei).one_combine (b := fun a => (pu a).1) fun p _ => pr_trial _]
  --> ⊢ ∑ p ∈ range uN, ∑ q ∈ range uN, UC a p * form₁ … ↑(pu p) ↑(pu q) * UC b q = Uh1 a b
  simp only [UH_val, Uh1]
end
end

-- Module Upp
section
noncomputable section
open QM Finset Numerics CI
theorem skv {n} (i : Fin (n + 1)) (j : Fin n) : sk i j = (i.succAbove j : ℕ) := by
  simp only [sk, Fin.succAbove, Fin.lt_def, Fin.val_castSucc]; split_ifs <;> rfl
def code {n} (a : Fin n → ℕ) : ℕ := ∑ i, a i * 128 ^ (i : ℕ)
theorem code_inj {n} {a b : Fin n → ℕ} (ha : ∀ i, a i < 128) (hb : ∀ i, b i < 128) : code a = code b ↔ a = b := by
  refine ⟨fun h => ?_, congrArg _⟩
  --> h : code a = code b  ⊢ a = b
  have := finFunctionFinEquiv.injective (a₁ := fun i => ⟨a i, ha i⟩) (a₂ := fun i => ⟨b i, hb i⟩) (Fin.ext h)
  --> this : (fun i => ⟨a i, ⋯⟩) = fun i => ⟨b i, ⋯⟩
  ext i; /-> i : Fin n  ⊢ a i = b i -/ exact congrArg Fin.val (congrFun this i)
theorem dot_sorted {n M} {a b : Fin n → ℕ} (ha : StrictMono a) (hb : StrictMono b) (l : ∀ i, a i < M) : dot M (ket a) (ket b) = if a = b then 1 else 0 := by
  rw [dot_ket l]; split_ifs with e
  --> e : a = b  ⊢ (agree a b).det = 1
  · subst e; /-> hb : StrictMono a  ⊢ (agree a a).det = 1 -/ rw [show agree a a = 1 by ext i j; simp [agree, ha.injective.eq_iff, Matrix.one_apply], Matrix.det_one]
  --> e : ¬a = b  ⊢ (agree a b).det = 0
  by_contra d
  --> d : ¬(agree a b).det = 0  ⊢ False
  refine e ((ha.range_inj hb).1 (Set.Subset.antisymm ?_ ?_)) <;> rintro _ ⟨i, rfl⟩ <;> by_contra c <;> simp at c
  --> i : Fin n;  c : ∀ (x : Fin n), ¬b x = a i
  · exact d (Matrix.det_eq_zero_of_row_eq_zero i fun j => if_neg (Ne.symm (c j)))
  --> i : Fin n;  c : ∀ (x : Fin n), ¬a x = b i
  · exact d (Matrix.det_eq_zero_of_column_eq_zero i fun j => if_neg (c j))
def dt8 (z d : ℕ) (i : Fin 8) : ℕ := oc z i d
def Good (z d : ℕ) : Prop := StrictMono (dt8 z d) ∧ ∀ i, dt8 z d i < 2 * uM
def vCI (z : ℕ) : CI.Vec := ∑ d ∈ range (nd z), cf z d • ket (dt8 z d)
theorem ann_sum {n M} (a : Fin (n + 1) → ℕ) (l : ∀ i, a i < M) (F : ℕ → CI.Vec →ₗ[ℝ] ℝ) :
    ∑ p ∈ range M, F p (ann p (ket a)) = ∑ i : Fin (n + 1), (-1) ^ (i : ℕ) * F (a i) (ket (a ∘ i.succAbove)) := by
  simp only [ann_ket, map_sum]; rw [sum_comm]; /-> ⊢ ∑ y, ∑ x ∈ range M, (F x) (if x = a y then (-1) ^ ↑y • ket (a ∘ y.succAbove) else 0) = … -/ simp [apply_ite (F _), l]
def lift1 (M : ℕ) (B : ℕ → ℕ → LinearMap.BilinForm ℝ CI.Vec) : LinearMap.BilinForm ℝ CI.Vec := ∑ p ∈ range M, ∑ q ∈ range M, (B p q).compl₁₂ (ann p) (ann q)
theorem lift1_ap (M B u v) : lift1 M B u v = ∑ p ∈ range M, ∑ q ∈ range M, B p q (ann p u) (ann q v) := by simp [lift1]
theorem lift1_ket {n M} (B) {a b : Fin (n + 1) → ℕ} (la : ∀ i, a i < M) (lb : ∀ i, b i < M) : lift1 M B (ket a) (ket b) =
    ∑ i : Fin (n + 1), ∑ k : Fin (n + 1), sgu i * sgu k * B (a i) (b k) (ket (a ∘ i.succAbove)) (ket (b ∘ k.succAbove)) := by
  rw [lift1_ap]
  --> ⊢ ∑ p ∈ range M, ∑ q ∈ range M, ((B p q) ((ann p) (ket a))) ((ann q) (ket b)) = …
  have := ann_sum a la fun p => ∑ q ∈ range M, LinearMap.flip (B p q) (ann q (ket b))
  --> this : ∑ p ∈ range M, (∑ q ∈ range M, (LinearMap.flip (B p q)) ((ann q) (ket b))) ((ann p) (ket a)) = ∑ i, (-1) ^ ↑i * (∑ q ∈ range M, (LinearMap.flip (B (a i) q)) ((ann q) (ket b))) (ket (a ∘ i.succAbove))
  simp only [LinearMap.sum_apply, LinearMap.flip_apply] at this
  --> this : ∑ p ∈ range M, ∑ d ∈ range M, ((B p d) ((ann p) (ket a))) ((ann d) (ket b)) = ∑ x, (-1) ^ ↑x * ∑ d ∈ range M, ((B (a x) d) (ket (a ∘ x.succAbove))) ((ann d) (ket b))
  rw [this]; refine sum_congr rfl fun i _ => ?_
  --> i : Fin (n + 1);  x✝ : i ∈ univ
  --> ⊢ (-1) ^ ↑i * ∑ d ∈ range M, ((B (a i) d) (ket (a ∘ i.succAbove))) ((ann d) (ket b)) = …
  rw [ann_sum b lb fun q => B (a i) q _]; /-> ⊢ (-1) ^ ↑i * ∑ i_1, (-1) ^ ↑i_1 * ((B (a i) (b i_1)) (ket (a ∘ i.succAbove))) (ket (b ∘ i_1.succAbove)) = … -/ simp [mul_sum, sgu, mul_assoc]
def B1 (h : ℕ) := lift1 (2 * uM) fun p q => w1 h p q • dot (2 * uM)
def B2 (h : ℕ) := lift1 (2 * uM) fun p q => lift1 (2 * uM) fun r s => w2 h p q r s • dot (2 * uM)
theorem on1 (z d i) : Numerics.on z d (dt8 z d i) = 1 := by
  rw [Numerics.on, min_eq_left_iff]; /-> ⊢ 1 ≤ ∑ m ∈ range 8, if oc z m d = dt8 z d i then 1 else 0 -/ exact le_trans (by simp [dt8]) (single_le_sum (fun _ _ => Nat.zero_le _) (mem_range.2 i.2))
theorem cm_eq (z d e) : cm z d e = ∑ m, Numerics.on z d (dt8 z e m) := sum_range _
theorem cm2 {z d e} {i k : Fin 8} {j l : Fin 7} (h : (dt8 z d ∘ i.succAbove) ∘ j.succAbove = (dt8 z e ∘ k.succAbove) ∘ l.succAbove) :
    cm z d e = 6 + Numerics.on z d (dt8 z e k) + Numerics.on z d (dt8 z e (k.succAbove l)) := by
  have := congrFun h; simp only [Function.comp] at this
  --> this : ∀ (a : Fin 6), dt8 z d (i.succAbove (j.succAbove a)) = dt8 z e (k.succAbove (l.succAbove a))
  rw [cm_eq, Fin.sum_univ_succAbove _ k, Fin.sum_univ_succAbove _ l]; simp [← this, on1]; /-> ⊢ on z d (dt8 z e k) + (on z d (dt8 z e (k.succAbove l)) + 6) = … -/ omega
theorem ite_zs {ι : Type} (c : Prop) [Decidable c] (s : Finset ι) (f : ι → ℝ) : (if c then 0 else ∑ i ∈ s, f i) = ∑ i ∈ s, if c then 0 else f i := by simp
theorem M12 (u : uM ≤ 64) {z d e} (hd : Good z d) (he : Good z e) (h) :
    (B1 h + B2 h) (ket (dt8 z d)) (ket (dt8 z e)) = if cm z d e < 6 then 0 else M1 h z d e + M2 h z d e := by
  have ld (i) : dt8 z d i < 128 := by have := hd.2 i; /-> this : dt8 z d i < 2 * uM -/ omega
  have le (i) : dt8 z e i < 128 := by have := he.2 i; /-> this : dt8 z e i < 2 * uM -/ omega
  have sm {n} (i : Fin (n + 1)) := Fin.strictMono_succAbove i
  --> sm : ∀ {n : ℕ} (i : Fin (n + 1)), StrictMono i.succAbove
  have a : B1 h (ket (dt8 z d)) (ket (dt8 z e)) = M1 h z d e := by
    rw [B1, lift1_ket _ hd.2 he.2, M1]; simp only [sum_range, ite_zs]
    --> ⊢ ∑ i, ∑ k, sgu ↑i * sgu ↑k * ((w1 h (dt8 z d i) (dt8 z e k) • dot (2 * uM)) (ket (dt8 z d ∘ i.succAbove))) (ket (dt8 z e ∘ k.succAbove)) = ∑ x, ∑ i, if cm z d e < 7 then 0 else if c1 z d ↑x = c1 z e ↑i then sgu ↑x * sgu ↑i * w1 h (oc z (↑x) d) (oc z (↑i) e) else 0
    refine sum_congr rfl fun i _ => sum_congr rfl fun k _ => ?_
    --> i : Fin (7 + 1);  x✝¹ : i ∈ univ;  k : Fin (7 + 1);  x✝ : k ∈ univ
    --> ⊢ … = if cm z d e < 7 then 0 else if c1 z d ↑i = c1 z e ↑k then sgu ↑i * sgu ↑k * w1 h (oc z (↑i) d) (oc z (↑k) e) else 0
    have c (d) (i : Fin 8) : c1 z d i = code (dt8 z d ∘ i.succAbove) := by simp only [c1, sum_range, skv]; /-> ⊢ ∑ x, oc z (↑(i.succAbove x)) d * 128 ^ ↑x = code (dt8 z d ∘ i.succAbove) -/ rfl
    simp only [c, code_inj (a := dt8 z d ∘ _) (b := dt8 z e ∘ _) (fun _ => ld _) (fun _ => le _), LinearMap.smul_apply, dot_sorted (hd.1.comp (sm i)) (he.1.comp (sm k)) fun _ => hd.2 _]
    --> ⊢ (sgu ↑i * sgu ↑k * w1 h (dt8 z d i) (dt8 z e k) • if dt8 z d ∘ i.succAbove = dt8 z e ∘ k.succAbove then 1 else 0) = if cm z d e < 7 then 0 else if dt8 z d ∘ i.succAbove = dt8 z e ∘ k.succAbove then … else 0
    by_cases q : dt8 z d ∘ i.succAbove = dt8 z e ∘ k.succAbove
    --> q : dt8 z d ∘ i.succAbove = dt8 z e ∘ k.succAbove
    · have := congrFun q; simp only [Function.comp] at this
      --> this : ∀ (a : Fin 7), dt8 z d (i.succAbove a) = dt8 z e (k.succAbove a)
      rw [if_pos q, if_pos q, if_neg (by rw [cm_eq, Fin.sum_univ_succAbove _ k]; simp [← this, on1])]; /-> ⊢ sgu ↑i * sgu ↑k * w1 h (dt8 z d i) (dt8 z e k) • 1 = sgu ↑i * sgu ↑k * w1 h (oc z (↑i) d) (oc z (↑k) e) -/ simp [dt8]
    --> q : ¬dt8 z d ∘ i.succAbove = dt8 z e ∘ k.succAbove
    · simp [q]
  have b : B2 h (ket (dt8 z d)) (ket (dt8 z e)) = M2 h z d e := by
    rw [B2, lift1_ket _ hd.2 he.2, M2, sum_comm]; simp only [sum_range, ite_zs]
    refine sum_congr rfl fun k _ => ?_
    --> k : Fin (7 + 1);  x✝ : k ∈ univ  ⊢ (long)
    rw [sum_comm]; refine sum_congr rfl fun i _ => ?_
    --> i : Fin (7 + 1);  x✝ : i ∈ univ  ⊢ (long)
    rw [lift1_ket (a := dt8 z d ∘ _) (b := dt8 z e ∘ _) _ (fun _ => hd.2 _) (fun _ => he.2 _), sum_comm]; simp only [mul_sum]
    refine sum_congr rfl fun l _ => sum_congr rfl fun j _ => ?_
    --> l : Fin (6 + 1);  x✝¹ : l ∈ univ;  j : Fin (6 + 1);  x✝ : j ∈ univ  ⊢ (long)
    have c (d) (i : Fin 8) (j : Fin 7) : c2 z d i j = code ((dt8 z d ∘ i.succAbove) ∘ j.succAbove) := by simp only [c2, sum_range, skv]; /-> ⊢ ∑ x, oc z (↑(i.succAbove (j.succAbove x))) d * 128 ^ ↑x = code ((dt8 z d ∘ i.succAbove) ∘ j.succAbove) -/ rfl
    simp only [c, code_inj (a := (dt8 z d ∘ _) ∘ _) (b := (dt8 z e ∘ _) ∘ _) (fun _ => ld _) (fun _ => le _), LinearMap.smul_apply,
      dot_sorted ((hd.1.comp (sm i)).comp (sm j)) ((he.1.comp (sm k)).comp (sm l)) fun _ => hd.2 _, skv, ← dt8.eq_1]
    by_cases q : (dt8 z d ∘ i.succAbove) ∘ j.succAbove = (dt8 z e ∘ k.succAbove) ∘ l.succAbove
    --> q : (dt8 z d ∘ i.succAbove) ∘ j.succAbove = (dt8 z e ∘ k.succAbove) ∘ l.succAbove  ⊢ (long)
    · have := cm2 q; have := cm2 q.symm
      --> this✝ : cm z d e = 6 + on z d (dt8 z e k) + on z d (dt8 z e (k.succAbove l))
      --> this : cm z e d = 6 + on z e (dt8 z d i) + on z e (dt8 z d (i.succAbove j))  ⊢ (long)
      rw [if_pos q, if_pos q, if_neg (by omega), if_neg (by omega), if_neg (by omega)]; simp; /-> ⊢ sgu ↑i * sgu ↑k * (sgu ↑j * sgu ↑l * w2 h (dt8 z d i) (dt8 z e k) (dt8 z d (i.succAbove j)) (dt8 z e (k.succAbove l))) = sgu ↑i * sgu ↑j * sgu ↑k * sgu ↑l * w2 h (dt8 z d i) (dt8 z e k) (dt8 z d (i.succAbove j)) (dt8 z e (k.succAbove l)) -/ ring
    --> q : ¬(dt8 z d ∘ i.succAbove) ∘ j.succAbove = (dt8 z e ∘ k.succAbove) ∘ l.succAbove  ⊢ (long)
    · simp [q]
  rw [LinearMap.add_apply, LinearMap.add_apply, a, b]; split_ifs with c
  --> c : cm z d e < 6  ⊢ M1 h z d e + M2 h z d e = 0
  · rw [M1, if_pos (by omega), zero_add]; /-> ⊢ M2 h z d e = 0 -/ exact sum_eq_zero fun k _ => if_pos (by omega)
  --> c : ¬cm z d e < 6  ⊢ M1 h z d e + M2 h z d e = M1 h z d e + M2 h z d e
  · rfl
theorem bil2 (B : LinearMap.BilinForm ℝ CI.Vec) (z) : B (vCI z) (vCI z) = ∑ d ∈ range (nd z), ∑ e ∈ range (nd z), cf z d * cf z e * B (ket (dt8 z d)) (ket (dt8 z e)) := by
  rw [vCI, LinearMap.map_sum₂]; simp only [LinearMap.map_smul₂]; /-> ⊢ ∑ x ∈ range (nd z), cf z x • (B (ket (dt8 z x))) (∑ d ∈ range (nd z), cf z d • ket (dt8 z d)) = … -/ simp only [map_sum, map_smul, smul_eq_mul, mul_sum, mul_assoc]
def Sp : Module.End ℝ CI.Vec := ∑ p ∈ range (2 * uM), if uM ≤ p then cre (p - uM) * ann p else 0
theorem Sp_ap (v) : Sp v = ∑ p ∈ range (2 * uM), if uM ≤ p then cre (p - uM) (ann p v) else 0 := by
  rw [Sp, LinearMap.sum_apply]; /-> ⊢ ∑ d ∈ range (2 * uM), (if uM ≤ d then cre (d - uM) * ann d else 0) v = … -/ exact sum_congr rfl fun _ _ => by split_ifs <;> rfl
theorem Sp_n (v) : dot (2 * uM) (Sp v) (Sp v) = (B1 1 + B2 1) v v := by
  rw [Sp_ap, LinearMap.map_sum₂]; simp only [map_sum, B1, B2, LinearMap.add_apply, lift1_ap, ← sum_add_distrib, LinearMap.smul_apply]
  --> ⊢ ∑ x ∈ range (2 * uM), ∑ x_1 ∈ range (2 * uM), ((dot (2 * uM)) (if uM ≤ x then (cre (x - uM)) ((ann x) v) else 0)) (if uM ≤ x_1 then (cre (x_1 - uM)) ((ann x_1) v) else 0) = ∑ x ∈ range (2 * uM), ∑ x_1 ∈ range (2 * uM), (w1 1 x x_1 • ((dot (2 * uM)) ((ann x) v)) ((ann x_1) v) + ∑ x_2 ∈ range (2 * uM), ∑ x_3 ∈ range (2 * uM), w2 1 x x_1 x_2 x_3 • ((dot (2 * uM)) ((ann x_2) ((ann x) v))) ((ann x_3) ((ann x_1) v)))
  refine sum_congr rfl fun p hp => sum_congr rfl fun q hq => ?_
  --> p : ℕ;  hp : p ∈ range (2 * uM);  q : ℕ;  hq : q ∈ range (2 * uM)
  --> ⊢ ((dot (2 * uM)) (if uM ≤ p then (cre (p - uM)) ((ann p) v) else 0)) (if uM ≤ q then (cre (q - uM)) ((ann q) v) else 0) = w1 1 p q • ((dot (2 * uM)) ((ann p) v)) ((ann q) v) + ∑ x ∈ range (2 * uM), ∑ x_1 ∈ range (2 * uM), w2 1 p q x x_1 • ((dot (2 * uM)) ((ann x) ((ann p) v))) ((ann x_1) ((ann q) v))
  simp only [mem_range] at hp hq
  --> hp : p < 2 * uM;  hq : q < 2 * uM
  by_cases a : uM ≤ p; swap; /-> a : ¬uM ≤ p -/ simp [a, w1, w2]
  --> a : uM ≤ p
  by_cases b : uM ≤ q; swap; /-> b : ¬uM ≤ q -/ simp [b, w1, w2, show p ≠ q by omega]
  --> b : uM ≤ q
  have lp : p - uM < 2 * uM := by omega
  have lq : q - uM < 2 * uM := by omega
  rw [if_pos a, if_pos b, dot_cre lp, ann_cre, map_sub, dot_comm _ (cre _ _), dot_cre lq, dot_comm (ann (p - uM) _)]
  --> ⊢ ((dot (2 * uM)) ((ann p) v)) (if p - uM = q - uM then (ann q) v else 0) - ((dot (2 * uM)) ((ann (q - uM)) ((ann p) v))) ((ann (p - uM)) ((ann q) v)) = …
  simp [w1, w2, a, b, ite_and, lp, lq, show p - uM = q - uM ↔ p = q by omega, apply_ite (dot _ _), sub_eq_add_neg]
theorem det_fun (M : ℕ) {n} (w : Fin n → ℕ → ℝ) : ∃ u : CI.Vec, ∀ a : Fin n → ℕ, (∀ i, a i < M) → dot M u (ket a) = (Matrix.of fun i k => w i (a k)).det := …  -- left out, as it's proved elsewhere
theorem rowcol {n} (A N : Matrix (Fin n) (Fin n) ℝ) : ∑ i, (A.updateRow i (N i)).det = ∑ k, (A.updateCol k (N · k)).det := by
  simp only [← Matrix.cramer_transpose_apply, ← Matrix.cramer_apply, Matrix.cramer_eq_adjugate_mulVec, ← Matrix.adjugate_transpose, Matrix.mulVec, dotProduct]
  --> ⊢ ∑ x, ∑ x_1, A.adjugate.transpose x x_1 * N x x_1 = ∑ k, ∑ x, A.adjugate k x * N x k
  exact sum_comm
def bO (p : ℕ) : Orbital := (Uφ (p % uM)).1
def sl (z d : ℕ) := slater (4 + z) fun i => bO (dt8 z d i)
def ψU (z : ℕ) (x : Config 8) : ℝ := ∑ d ∈ range (nd z), cf z d * sl z d x
theorem fock {up} (pos : 0 < uM) (j : Fin 8) (hj : up ≤ j.val) (x : Config 8) : ∃ u : CI.Vec, ∀ a : Fin 8 → ℕ, Lists (2 * uM) up (· / uM) a →
    slater up (fun i => bO (a i)) x - ∑ i : Fin 8 with i.val < up, slater up (fun i => bO (a i)) (x ∘ Equiv.swap i j) = dot (2 * uM) u (Sp (ket a)) / √(Slater.count 8 up) := by
  let w := fun (i : Fin 8) p => if (i.val < up ∨ i = j) ↔ p < uM then bO p (x i) else 0
  obtain ⟨u, hu⟩ := det_fun (2 * uM) w
  --> u : Vec
  --> hu : ∀ (a : Fin 8 → ℕ), (∀ (i : Fin 8), a i < 2 * uM) → ((dot (2 * uM)) u) (ket a) = (Matrix.of fun i k => w i (a k)).det
  refine ⟨u, fun a ha => ?_⟩
  --> a : Fin 8 → ℕ;  ha : CI.Lists (2 * uM) up (fun x => x / uM) a
  have s (k) : a k < uM ↔ k.val < up := by
    rw [← Nat.div_eq_zero_iff_lt pos, show a k / uM = _ from ha.2 k]; /-> ⊢ (if ↑k < up then 0 else 1) = 0 ↔ ↑k < up -/ simp
  simp only [slater, ← sum_div, ← sub_div]; congr 1
  --> ⊢ (Matrix.of fun i k => sameSpin up i k * bO (a k) (x i)).det - ∑ i with ↑i < up, (Matrix.of fun i_1 k => sameSpin up i_1 k * bO (a k) ((x ∘ ⇑(Equiv.swap i j)) i_1)).det = ((dot (2 * uM)) u) (Sp (ket a))
  have r := rowcol (.of fun i k => w i (a k)) (.of fun i k => if (i.val < up ∨ i = j) ∧ uM ≤ a k then bO (a k) (x i) else 0)
  --> r : ∑ i, ((Matrix.of fun i k => w i (a k)).updateRow i (Matrix.of (fun i k => if (↑i < up ∨ i = j) ∧ uM ≤ a k then bO (a k) (x i) else 0) i)).det = ∑ k, ((Matrix.of fun i k => w i (a k)).updateCol k fun x_1 => Matrix.of (fun i k => if (↑i < up ∨ i = j) ∧ uM ≤ a k then bO (a k) (x i) else 0) x_1 k).det
  refine Eq.trans ?_ (r.trans ?_)
  --> ⊢ … = ∑ i, ((Matrix.of fun i k => w i (a k)).updateRow i (Matrix.of (fun i k => if (↑i < up ∨ i = j) ∧ uM ≤ a k then bO (a k) (x i) else 0) i)).det
  · rw [sum_filter, ← Fintype.sum_ite_eq' j fun _ => Matrix.det _, ← sum_sub_distrib]
    --> ⊢ ∑ x_1, ((if x_1 = j then … else 0) - if ↑x_1 < up then (Matrix.of fun i k => sameSpin up i k * bO (a k) ((x ∘ ⇑(Equiv.swap x_1 j)) i)).det else 0) = …
    refine sum_congr rfl fun i _ => ?_
    --> i : Fin 8;  x✝ : i ∈ univ
    --> ⊢ ((if i = j then … else 0) - if ↑i < up then (Matrix.of fun i_1 k => sameSpin up i_1 k * bO (a k) ((x ∘ ⇑(Equiv.swap i j)) i_1)).det else 0) = …
    clear r hu ha
    by_cases e : i = j
    --> e : i = j
    · rw [if_pos e, if_neg (by omega), sub_zero]; congr 1; ext b k
      --> b k : Fin 8  ⊢ Matrix.of (fun i k => sameSpin up i k * bO (a k) (x i)) b k = … i … b k
      have := s k; simp only [Matrix.updateRow_apply, Matrix.of_apply, w, sameSpin]; /-> this : a k < uM ↔ ↑k < up  ⊢ (if ↑b < up ↔ ↑k < up then 1 else 0) * bO (a k) (x b) = if b = i then … else if ↑b < up ∨ b = j ↔ a k < uM then bO (a k) (x b) else 0 -/ grind
    --> e : ¬i = j
    by_cases l : i.val < up
    --> l : ↑i < up
    · rw [if_neg e, if_pos l, zero_sub]
      --> ⊢ -(Matrix.of fun i_1 k => sameSpin up i_1 k * bO (a k) ((x ∘ ⇑(Equiv.swap i j)) i_1)).det = ((Matrix.of fun i k => w i (a k)).updateRow i (Matrix.of (fun i k => if (↑i < up ∨ i = j) ∧ uM ≤ a k then bO (a k) (x i) else 0) i)).det
      have p := Matrix.det_permute (Equiv.swap i j) (.of fun b k => sameSpin up b k * bO (a k) ((x ∘ Equiv.swap i j) b))
      --> p : ((Matrix.of fun b k => sameSpin up b k * bO (a k) ((x ∘ ⇑(Equiv.swap i j)) b)).submatrix (⇑(Equiv.swap i j)) id).det = ↑↑(Equiv.Perm.sign (Equiv.swap i j)) * (Matrix.of fun b k => sameSpin up b k * bO (a k) ((x ∘ ⇑(Equiv.swap i j)) b)).det
      simp only [Equiv.Perm.sign_swap e, Units.val_neg, Units.val_one, Int.cast_neg, Int.cast_one, neg_one_mul] at p
      --> p : ((Matrix.of fun b k => sameSpin up b k * bO (a k) ((x ∘ ⇑(Equiv.swap i j)) b)).submatrix (⇑(Equiv.swap i j)) id).det = -(Matrix.of fun b k => sameSpin up b k * bO (a k) ((x ∘ ⇑(Equiv.swap i j)) b)).det
      rw [← p]; congr 1; ext b k
      --> b k : Fin 8
      --> ⊢ (Matrix.of fun b k => sameSpin up b k * bO (a k) ((x ∘ ⇑(Equiv.swap i j)) b)).submatrix (⇑(Equiv.swap i j)) id b k = … i … b k
      have := s k; simp only [Matrix.updateRow_apply, Matrix.submatrix_apply, Matrix.of_apply, w, sameSpin, Function.comp, Equiv.swap_apply_self, id]
      --> this : a k < uM ↔ ↑k < up
      --> ⊢ (if ↑((Equiv.swap i j) b) < up ↔ ↑k < up then 1 else 0) * bO (a k) (x b) = if b = i then … else if ↑b < up ∨ b = j ↔ a k < uM then bO (a k) (x b) else 0
      simp only [Equiv.swap_apply_def]; /-> ⊢ (if ↑(if b = i then j else if b = j then i else b) < up ↔ ↑k < up then 1 else 0) * bO (a k) (x b) = … -/ grind (splits := 40)
    --> l : ¬↑i < up
    · rw [if_neg e, if_neg l, sub_zero]; /-> ⊢ 0 = ((Matrix.of fun i k => w i (a k)).updateRow i (Matrix.of (fun i k => if (↑i < up ∨ i = j) ∧ uM ≤ a k then bO (a k) (x i) else 0) i)).det -/ exact (Matrix.det_eq_zero_of_row_eq_zero i (by simp [e, l])).symm
  --> ⊢ ∑ k, ((Matrix.of fun i k => w i (a k)).updateCol k fun x_1 => Matrix.of (fun i k => if (↑i < up ∨ i = j) ∧ uM ≤ a k then bO (a k) (x i) else 0) x_1 k).det = ((dot (2 * uM)) u) (Sp (ket a))
  · have e : Sp (ket a) = ∑ k, if uM ≤ a k then ket (Function.update a k (a k - uM)) else 0 := by
      simp only [Sp_ap, cre_ann_ket]; rw [← sum_filter, sum_comm]; /-> ⊢ (∑ y, ∑ x ∈ range (2 * uM) with uM ≤ x, if x = a y then ket (Function.update a y (x - uM)) else 0) = … -/ simp [ha.1]
    rw [e, map_sum]; refine sum_congr rfl fun k _ => ?_
    --> k : Fin 8;  x✝ : k ∈ univ
    --> ⊢ … = ((dot (2 * uM)) u) (if uM ≤ a k then ket (Function.update a k (a k - uM)) else 0)
    have l := ha.1 k
    --> l : a k < 2 * uM
    by_cases c : uM ≤ a k
    --> c : uM ≤ a k
    · rw [if_pos c, hu _ (update_lt ha.1 (by omega) k)]; congr 1; ext i b
      --> i b : Fin 8
      --> ⊢ … k (fun x_1 => …) i b = Matrix.of (fun i k_1 => w i (Function.update a k (a k - uM) k_1)) i b
      by_cases e : b = k
      --> e : b = k
      · simp [e, w, c, show a k - uM < uM by omega, bO, Nat.mod_eq_sub_mod c]
      --> e : ¬b = k
      · simp [e]
    --> c : ¬uM ≤ a k
    · rw [if_neg c, map_zero]; /-> ⊢ ((Matrix.of fun i k => w i (a k)).updateCol k fun x_1 => Matrix.of (fun i k => if (↑i < up ∨ i = j) ∧ uM ≤ a k then bO (a k) (x i) else 0) x_1 k).det = 0 -/ exact Matrix.det_eq_zero_of_column_eq_zero k (by simp [c])
theorem upper (h : NU.Facts) {z} (hz : z < 2) : Regular ((molecule 8 (4 + z) nuclei).restrict fun ψ => PureSpin (4 + z) ψ) ∧
    ((molecule 8 (4 + z) nuclei).restrict fun ψ => PureSpin (4 + z) ψ).groundEnergy ≤ Eup z := by
  have pos := h.1.1
  --> pos : 0 < uM
  have D (d) (hd : d ∈ range (nd z)) := h.2.1 z hz d (mem_range.1 hd)
  --> D : ∀ d ∈ range (nd z), (∀ m < 8, oc z m d < 2 * uM ∧ (oc z m d / uM = if m < 4 + z then 0 else 1) ∧ ∀ k < m, oc z k d < oc z m d) ∧ ∀ e < d, c0 z e ≠ c0 z d
  have G (d) (hd : d ∈ range (nd z)) : Good z d := ⟨fun a b l => ((D d hd).1 b b.2).2.2 a l, fun i => ((D d hd).1 i i.2).1⟩
  have L (d) (hd : d ∈ range (nd z)) : Lists (2 * uM) (4 + z) (· / uM) (dt8 z d) := ⟨(G d hd).2, fun i => ((D d hd).1 i i.2).2.1⟩
  have E (k) : (B1 k + B2 k) (vCI z) (vCI z) = Ev k z := by
    rw [bil2]; /-> ⊢ ∑ d ∈ range (nd z), ∑ e ∈ range (nd z), cf z d * cf z e * ((B1 k + B2 k) (ket (dt8 z d))) (ket (dt8 z e)) = Ev k z -/ exact sum_congr rfl fun d hd => sum_congr rfl fun e he => by rw [M12 h.1.2.1 (G d hd) (G e he)]; /-> d : ℕ;  hd : d ∈ range (nd z);  e : ℕ;  he : e ∈ range (nd z)  ⊢ (cf z d * cf z e * if cm z d e < 6 then 0 else M1 k z d e + M2 k z d e) = if cm z d e < 6 then 0 else cf z d * cf z e * (M1 k z d e + M2 k z d e) -/ simp
  have N : dot (2 * uM) (vCI z) (vCI z) = Nv z := by
    rw [bil2]; refine sum_congr rfl fun d hd => ?_
    --> d : ℕ;  hd : d ∈ range (nd z)
    --> ⊢ ∑ e ∈ range (nd z), cf z d * cf z e * ((dot (2 * uM)) (ket (dt8 z d))) (ket (dt8 z e)) = cf z d ^ 2
    rw [sum_eq_single_of_mem d hd fun e he n => ?_]
    --> ⊢ cf z d * cf z d * ((dot (2 * uM)) (ket (dt8 z d))) (ket (dt8 z d)) = cf z d ^ 2
    · simp [dot_sorted (G d hd).1 (G d hd).1 (G d hd).2, sq]
    --> e : ℕ;  he : e ∈ range (nd z);  n : e ≠ d
    --> ⊢ cf z d * cf z e * ((dot (2 * uM)) (ket (dt8 z d))) (ket (dt8 z e)) = 0
    rw [dot_sorted (G d hd).1 (G e he).1 (G d hd).2, if_neg, mul_zero]
    --> ⊢ ¬dt8 z d = dt8 z e
    intro q; have : c0 z d = c0 z e := by simp only [c0, sum_range]; /-> q : dt8 z d = dt8 z e  ⊢ ∑ i, oc z (↑i) d * 128 ^ ↑i = ∑ i, oc z (↑i) e * 128 ^ ↑i -/ exact congrArg code q
    --> q : dt8 z d = dt8 z e  ⊢ False
    rcases n.lt_or_gt with l | l
    --> l : e < d
    exacts [(D d hd).2 e l this.symm, (D e he).2 d l this]
  have o := U_orb h
  --> o : Orbitals uM fun p => ↑(Uφ p)
  have hb : CI.SpinOrbitals (2 * uM) (· / uM) bO := ⟨fun p _ => o.1 _ (Nat.mod_lt _ pos), fun p _ q _ e =>
    (o.2 _ (Nat.mod_lt _ pos) _ (Nat.mod_lt _ pos)).trans (if_congr ⟨fun m => Nat.ext_div_mod e m, fun m => m ▸ rfl⟩ rfl rfl)⟩
  have T (d) : Trial (sl z d) := trial_slater fun i => o.1 _ (Nat.mod_lt _ pos)
  have tr : Trial (ψU z) := Trial.sum _ fun d _ => (T d).const_mul _
  have R := regular_molecule 8 (4 + z) nuclei
  --> R : Regular (molecule 8 (4 + z) nuclei)
  have nn : ∫ x, ψU z x ^ 2 = Nv z := by
    simp only [sq, ψU]; rw [integral_sum_mul_sum _ _ _ _ fun d _ e _ => (T d).memLp.integrable_mul (T e).memLp, ← N, bil2]
    --> ⊢ ∑ i ∈ range (nd z), ∑ j ∈ range (nd z), (cf z i * ∫ (x : Config 8), sl z i x * sl z j x) * cf z j = ∑ d ∈ range (nd z), ∑ e ∈ range (nd z), cf z d * cf z e * ((dot (2 * uM)) (ket (dt8 z d))) (ket (dt8 z e))
    refine sum_congr rfl fun d hd => sum_congr rfl fun e he => ?_
    --> d : ℕ;  hd : d ∈ range (nd z);  e : ℕ;  he : e ∈ range (nd z)
    --> ⊢ (cf z d * ∫ (x : Config 8), sl z d x * sl z e x) * cf z e = …
    rw [sl, sl, element_ket elements_overlap hb (L d hd) (L e he)]; simp [element]; /-> ⊢ cf z d * … * cf z e = cf z d * cf z e * ((dot (2 * uM)) (ket (dt8 z d))) (ket (dt8 z e)) -/ ring
  have en : (molecule 8 (4 + z) nuclei).energy (ψU z) = Enuc * Nv z + Ev 0 z := by
    rw [← form_self]; refine (form_sum_sum R.weight _ _ _ _ (fun d _ => T d) fun d _ => T d).trans ?_
    --> ⊢ ∑ i ∈ range (nd z), ∑ j ∈ range (nd z), cf z i * form (molecule 8 (4 + z) nuclei) (sl z i) (sl z j) * cf z j = Enuc * Nv z + Ev 0 z
    rw [← N, ← E, bil2, bil2]; simp only [mul_sum, ← sum_add_distrib]
    --> ⊢ … = ∑ x ∈ range (nd z), ∑ x_1 ∈ range (nd z), (Enuc * (cf z x * cf z x_1 * ((dot (2 * uM)) (ket (dt8 z x))) (ket (dt8 z x_1))) + cf z x * cf z x_1 * ((B1 0 + B2 0) (ket (dt8 z x))) (ket (dt8 z x_1)))
    refine sum_congr rfl fun d hd => sum_congr rfl fun e he => ?_
    --> d : ℕ;  hd : d ∈ range (nd z);  e : ℕ;  he : e ∈ range (nd z)
    --> ⊢ cf z d * form (molecule 8 (4 + z) nuclei) (sl z d) (sl z e) * cf z e = Enuc * (cf z d * cf z e * ((dot (2 * uM)) (ket (dt8 z d))) (ket (dt8 z e))) + cf z d * cf z e * ((B1 0 + B2 0) (ket (dt8 z d))) (ket (dt8 z e))
    rw [sl, sl, element_ket (elements_molecule _ _ _) hb (L d hd) (L e he)]
    --> ⊢ cf z d * element (2 * uM) (fun x => x / uM) (nuclearRepulsion nuclei) (fun p q => form₁ (fun y => -(List.map (fun n => n.1 / ‖y - n.2‖) nuclei).sum) (bO p) (bO q)) (fun p q r s => ∫ (y : Space) (z : Space), (bO p * bO q) y * (bO r * bO s) z / ‖y - z‖) (ket (dt8 z d)) (ket (dt8 z e)) * cf z e = …
    have c : nuclearRepulsion nuclei = Enuc := by rw [nuclei_eq, nuclearRepulsion_nucleiOf, Enuc]
    have g (c : Prop) [Decidable c] (a b : ℝ) : (if c then a / 2 else 0) * b = (if c then a else 0) * b / 2 := by split_ifs <;> ring
    simp only [element, bO, Uh1_val, c, Pi.mul_apply, ← EC_iter, ← Umo_val, B1, B2, LinearMap.add_apply, lift1_ap, LinearMap.smul_apply, smul_eq_mul, w1, w2, if_true, g, ← sum_div]
    ring
  have ps : PureSpin (4 + z) (ψU z) := fun j hj x => by
    --> j : Fin 8;  hj : 4 + z ≤ ↑j;  x : Fin 8 → Space
    --> ⊢ ψU z x = ∑ i with ↑i < 4 + z, ψU z (x ∘ ⇑(Equiv.swap i j))
    obtain ⟨u, hu⟩ := fock pos j hj x
    --> u : Vec
    --> hu : ∀ (a : Fin 8 → ℕ), CI.Lists (2 * uM) (4 + z) (fun x => x / uM) a → slater (4 + z) (fun i => bO (a i)) x - ∑ i with ↑i < 4 + z, slater (4 + z) (fun i => bO (a i)) (x ∘ ⇑(Equiv.swap i j)) = ((dot (2 * uM)) u) (Sp (ket a)) / √(Slater.count 8 (4 + z))
    have s := (Sp_n _).trans ((E 1).trans (h.2.2.1 z hz).1)
    --> s : ((dot (2 * uM)) (Sp (vCI z))) (Sp (vCI z)) = 0
    have k : dot (2 * uM) u (Sp (vCI z)) = 0 := by
      rw [dot_apply] at s ⊢; /-> s : ∑ A ∈ (range (2 * uM)).powerset, Sp (vCI z) A * Sp (vCI z) A = 0  ⊢ ∑ A ∈ (range (2 * uM)).powerset, u A * Sp (vCI z) A = 0 -/ exact sum_eq_zero fun A hA => by rw [(sum_mul_self_eq_zero_iff _ _).1 s A hA, mul_zero]
    simp only [ψU]; rw [← sub_eq_zero, sum_comm, ← sum_sub_distrib]
    --> ⊢ ∑ x_1 ∈ range (nd z), (cf z x_1 * sl z x_1 x - ∑ x_2 with ↑x_2 < 4 + z, cf z x_1 * sl z x_1 (x ∘ ⇑(Equiv.swap x_2 j))) = 0
    simp only [← mul_sum, ← mul_sub, sl]
    --> ⊢ ∑ x_1 ∈ range (nd z), cf z x_1 * (slater (4 + z) (fun i => bO (dt8 z x_1 i)) x - ∑ i with ↑i < 4 + z, slater (4 + z) (fun i => bO (dt8 z x_1 i)) (x ∘ ⇑(Equiv.swap i j))) = 0
    rw [sum_congr rfl fun d hd => by rw [hu _ (L d hd), ← mul_div_assoc], ← sum_div]
    --> ⊢ (∑ i ∈ range (nd z), cf z i * ((dot (2 * uM)) u) (Sp (ket (dt8 z i)))) / √(Slater.count 8 (4 + z)) = 0
    simp only [vCI, map_sum, map_smul, smul_eq_mul] at k; /-> k : ∑ x ∈ range (nd z), cf z x * ((dot (2 * uM)) u) (Sp (ket (dt8 z x))) = 0 -/ rw [k, zero_div]
  have pa : Pauli (4 + z) (ψU z) := fun i j n s x => by simp [ψU, sl, pauli_slater _ i j n s]
  have ad := ((smoothable_pauli (4 + z)).and (smoothable_spin (4 + z))).admits tr ⟨pa, ps⟩
  --> ad : Admits (fun ψ => Pauli (4 + z) ψ ∧ ∀ (j : Fin 8), 4 + z ≤ ↑j → ∀ (x : Config 8), ψ x = ∑ i with ↑i < 4 + z, ψ (x ∘ ⇑(Equiv.swap i j))) (ψU z)
  have np := (h.2.2.1 z hz).2
  --> np : 0 < Nv z
  have R' := R.restrict (P := fun ψ => PureSpin (4 + z) ψ) ad (nn ▸ np) fun t f g _ _ hf hg j hj x => by
    --> t : ℝ;  f g : Config 8 → ℝ;  x✝¹ : Test f;  x✝ : Test g;  hf : PureSpin (4 + z) f
    --> hg : PureSpin (4 + z) g;  j : Fin 8;  hj : 4 + z ≤ ↑j;  x : Fin 8 → Space
    --> ⊢ (fun x => t * f x + g x) x = ∑ i with ↑i < 4 + z, (fun x => t * f x + g x) (x ∘ ⇑(Equiv.swap i j))
    simp only [sum_add_distrib, ← mul_sum, ← hf j hj x, ← hg j hj x]
  --> R' : Regular ((molecule 8 (4 + z) nuclei).restrict fun ψ => PureSpin (4 + z) ψ)
  exact ⟨R', R'.groundEnergy_le ad (nn ▸ np) (en.trans_le (by rw [nn, Eup, add_mul, div_mul_cancel₀ _ np.ne']))⟩
end
end

-- Module Main
def Main.Facts : Prop :=
  (((((Numerics.«Eup» (1 : ℕ)) - (Numerics.«Elow»))) < (0.2208 : ℝ)) ∧ ((((Numerics.«Eup» (0 : ℕ)) - Numerics.«Elow»)) < (0.2363 : ℝ))) ∧
  True
theorem Facts.NP (h : _root_.Facts) : NP.Facts :=
  ⟨h.1, h.2.1, h.2.2.1, h.2.2.2.1, h.2.2.2.2.1, h.2.2.2.2.2.1, trivial⟩
theorem Facts.NO (h : _root_.Facts) : NO.Facts := …  -- left out, as it's much like another proof
theorem Facts.NS (h : _root_.Facts) : NS.Facts :=
  ⟨h.2.2.2.2.2.2.2.2.2.2.2.1, h.2.2.2.2.2.2.2.2.2.2.2.2.1, trivial⟩
theorem Facts.ND (h : _root_.Facts) : ND.Facts := …  -- left out, as it's much like another proof
theorem Facts.NL (h : _root_.Facts) : NL.Facts :=
  ⟨h.2.2.2.2.2.2.2.2.2.2.2.2.2.2.2.2.2.2.2.2.2.1, h.2.2.2.2.2.2.2.2.2.2.2.2.2.2.2.2.2.2.2.2.2.2.1, trivial⟩
theorem Facts.NU (h : _root_.Facts) : NU.Facts := …  -- left out, as it's much like another proof
theorem Facts.Main (h : _root_.Facts) : Main.Facts :=
  ⟨h.2.2.2.2.2.2.2.2.2.2.2.2.2.2.2.2.2.2.2.2.2.2.2.2.2.2.1, trivial⟩
section
theorem main : Facts → Claim (-0.2208) ∧ ¬Claim (0.2363) := fun h => by
  --> ⊢ Claim (-0.2208) ∧ ¬Claim 0.2363
  have l {z} (hz : z < 2) := (upper h.NU hz).1.le_groundEnergy_iff_states.2 fun ψ s =>
    lower h.NP h.NO h.NS h.ND h.NL (up := 4 + z) (by omega) ⟨s.1, s.2.1⟩ s.2.2.1.1 s.2.2.2
  --> l : ∀ {z : ℕ}, z < 2 → Numerics.Elow ≤ ((molecule 8 (4 + z) nuclei).restrict fun ψ => PureSpin (4 + z) ψ).groundEnergy
  have a : Numerics.Elow ≤ states.groundEnergy := l (z := 0) (by omega)
  have b : Numerics.Elow ≤ reference.groundEnergy := l (z := 1) (by omega)
  have c : states.groundEnergy ≤ Numerics.Eup 0 := (upper h.NU (z := 0) (by omega)).2
  have d : reference.groundEnergy ≤ Numerics.Eup 1 := (upper h.NU (z := 1) (by omega)).2
  obtain ⟨e, f⟩ := h.Main.1
  --> e : Numerics.Eup 1 - Numerics.Elow < 0.2208;  f : Numerics.Eup 0 - Numerics.Elow < 0.2363
  unfold Claim quantity
  --> ⊢ -0.2208 ≤ states.groundEnergy - reference.groundEnergy ∧ ¬0.2363 ≤ states.groundEnergy - reference.groundEnergy
  constructor <;> linarith
end
```
